# Restricted Hartree-Fock energy of C₄H₇B: bounds proved in Lean

## Problem

I want rigorous lower and upper bounds on the restricted Hartree-Fock energy of the molecule C₄H₇B (SMILES C=CC=BC), in hartree. I mean the global infimum over 18 real orthonormal orbitals that each hold two electrons, with no spatial symmetry imposed. The model is nonrelativistic, with no basis set. The nuclei are fixed points, and the energy includes their repulsion. The Lean file below gives their positions in bohr.

## Result

The exact value is between -204.94 and -180.1273. The bounds differ by 12% of the size of the lower one.

## The claim in Lean 4

```lean
import Mathlib

open MeasureTheory

abbrev Space := EuclideanSpace ℝ (Fin 3)

/-- `N` quantum particles: their masses, their potential energy, and a condition on their wave function. -/
structure Particles (N : ℕ) where
  mass : Fin N → ℝ
  potential : (Fin N → Space) → ℝ
  Allowed : ((Fin N → Space) → ℝ) → Prop

def Particles.IsState {N : ℕ} (S : Particles N) (ψ : (Fin N → Space) → ℝ) : Prop :=
  ContDiff ℝ (⊤ : ℕ∞) ψ ∧ HasCompactSupport ψ ∧ S.Allowed ψ ∧ ∫ x, ψ x ^ 2 = 1

noncomputable def kinetic {N : ℕ} (mass : Fin N → ℝ) (ψ : (Fin N → Space) → ℝ)
    (x : Fin N → Space) : ℝ :=
  ∑ i, ∑ k, fderiv ℝ ψ x (Pi.single i (EuclideanSpace.single k 1)) ^ 2 / (2 * mass i)

noncomputable def Particles.energy {N : ℕ} (S : Particles N) (ψ : (Fin N → Space) → ℝ) : ℝ :=
  ∫ x, (kinetic S.mass ψ x + S.potential x * ψ x ^ 2)

noncomputable def Particles.groundEnergy {N : ℕ} (S : Particles N) : ℝ :=
  sInf (S.energy '' {ψ | S.IsState ψ})

/-- The Pauli principle for electrons, of which the first `up` have spin up and the rest spin down. -/
def Pauli {N : ℕ} (up : ℕ) (ψ : (Fin N → Space) → ℝ) : Prop :=
  ∀ i j : Fin N, i ≠ j → (i.val < up ↔ j.val < up) → ∀ x, ψ (x ∘ Equiv.swap i j) = -ψ x

/-- The Coulomb energy of electrons at `x`, among nuclei given as (charge, position). -/
noncomputable def coulomb {N : ℕ} (nuclei : List (ℝ × Space)) (x : Fin N → Space) : ℝ :=
  ∑ i, ((∑ j ∈ Finset.Iio i, 1 / ‖x i - x j‖) - (nuclei.map fun n => n.1 / ‖x i - n.2‖).sum)

/-- The Coulomb repulsion of the nuclei, with each pair counted once. -/
noncomputable def nuclearRepulsion : List (ℝ × Space) → ℝ
  | [] => 0
  | n :: rest => (rest.map fun m => n.1 * m.1 / ‖n.2 - m.2‖).sum + nuclearRepulsion rest

/-- `N` electrons, `up` of them with spin up, among fixed nuclei. -/
noncomputable def molecule (N up : ℕ) (nuclei : List (ℝ × Space)) : Particles N where
  mass _ := 1
  potential x := coulomb nuclei x + nuclearRepulsion nuclei
  Allowed := Pauli up

/-- The same particles, with a further condition on their wave function. -/
def Particles.restrict {N : ℕ} (S : Particles N) (P : ((Fin N → Space) → ℝ) → Prop) : Particles N :=
  { S with Allowed := fun ψ => S.Allowed ψ ∧ P ψ }

/-- The same particles, with `V` added to their potential energy. -/
def Particles.perturb {N : ℕ} (S : Particles N) (V : (Fin N → Space) → ℝ) : Particles N :=
  { S with potential := fun x => S.potential x + V x }

/-- The energy levels, by the min-max principle. They are counted from 0, with multiplicity. -/
noncomputable def Particles.level {N : ℕ} (S : Particles N) (k : ℕ) : ℝ :=
  sInf {E | ∃ ψ : Fin (k + 1) → (Fin N → Space) → ℝ, ∀ c : Fin (k + 1) → ℝ, ∑ a, c a ^ 2 = 1 →
    S.IsState (∑ a, c a • ψ a) ∧ S.energy (∑ a, c a • ψ a) ≤ E}

noncomputable def mean {N : ℕ} (f ψ : (Fin N → Space) → ℝ) : ℝ :=
  ∫ x, f x * ψ x ^ 2

/-- The value of `A` in the ground state, or its least value if there are several: the lower limit of
`A ψ` as the energy of `ψ` tends to the lowest. -/
noncomputable def Particles.groundValue {N : ℕ} (S : Particles N) (A : ((Fin N → Space) → ℝ) → ℝ) : ℝ :=
  sSup {a | ∃ ε > 0, ∀ ψ, S.IsState ψ → S.energy ψ ≤ S.groundEnergy + ε → a ≤ A ψ}

noncomputable def gradientEnergy (φ : Space → ℝ) : ℝ :=
  ∫ r, ∑ k, fderiv ℝ φ r (EuclideanSpace.single k 1) ^ 2 / 2

noncomputable def selfRepulsion (ρ : Space → ℝ) : ℝ :=
  (∫ r, ∫ r', ρ r * ρ r' / ‖r - r'‖) / 2

/-- The classical Coulomb energy of the nuclei and of electrons with the density `ρ`. -/
noncomputable def electrostatic (nuclei : List (ℝ × Space)) (ρ : Space → ℝ) : ℝ :=
  nuclearRepulsion nuclei + selfRepulsion ρ - ∫ r, (nuclei.map fun n => n.1 / ‖r - n.2‖).sum * ρ r

def AreOrbitals {n : ℕ} (φ : Fin n → Space → ℝ) : Prop :=
  (∀ i, ContDiff ℝ (⊤ : ℕ∞) (φ i) ∧ HasCompactSupport (φ i)) ∧
    ∀ i j, ∫ r, φ i r * φ j r = if i = j then 1 else 0

/-- The kinetic and exchange energy of the electrons of one spin. -/
noncomputable def oneSpin {n : ℕ} (φ : Fin n → Space → ℝ) : ℝ :=
  (∑ i, gradientEnergy (φ i)) - ∑ i, ∑ j, selfRepulsion (φ i * φ j)

/-- The energy of the Slater determinant with the spin-up orbitals `α` and the spin-down orbitals `β`. -/
noncomputable def hartreeFock {n m : ℕ} (nuclei : List (ℝ × Space)) (α : Fin n → Space → ℝ)
    (β : Fin m → Space → ℝ) : ℝ :=
  oneSpin α + oneSpin β + electrostatic nuclei fun r => (∑ i, α i r ^ 2) + ∑ i, β i r ^ 2

noncomputable def nuclei : List (ℝ × Space) :=
  [(6, !₂[0.002, 1.721, 3.526]), (6, !₂[-0.004, -0.723, 2.929]), (6, !₂[0.004, -1.727, 0.378]),
   (5, !₂[0.009, -0.497, -1.957]), (6, !₂[-0.001, 0.712, -4.6]), (1, !₂[0.016, 3.165, 2.091]),
   (1, !₂[-0.007, 2.348, 5.46]), (1, !₂[-0.018, -2.108, 4.436]), (1, !₂[0.006, -3.782, 0.325]),
   (1, !₂[-0.166, -0.773, -6.019]), (1, !₂[-1.597, 1.982, -4.885]), (1, !₂[1.721, 1.758, -5.023])]

noncomputable def quantity : ℝ :=
  sInf {E | ∃ φ : Fin 18 → Space → ℝ, AreOrbitals φ ∧ E = hartreeFock nuclei φ φ}

def Claim (bound : ℝ) : Prop :=
  bound ≤ quantity
```

## Numerical facts

These assertions were checked in ball arithmetic. The proof assumes them, as the proposition `Facts` about exact real numbers, with their definitions in the namespace `Numerics`. A body of `...` stands for an array in the certificate.

```python
# Left out here: 68 repetitive lines, which define qm_gauss_derivative, qm_gauss_coefficient, qm_boys_down, qm_hermite_coulomb, qm_expansion, qm_product, qm_overlap, qm_slopes, qm_triple, qm_oscillator.

def sqd(x: Real, y: Real, z: Real) -> Real:
    return x*x+y*y+z*z
def soft(p: Real, d: Real) -> Real:
    return erf(sqrt(p*d))/sqrt(p*d)*(sqrt(pi)/2) if 0.000001 < p*d else boys(0,p*d)
def rep(p: Real, q: Real, d: Real) -> Real:
    return 2*pi**2*sqrt(pi/(p+q))/(p*q)*soft(p*q/(p+q),d)
def ovl(p: Real, q: Real, d: Real) -> Real:
    return sqrt(pi/(p+q))**3*exp(-(p*q/(p+q))*d)
def rem(n: Nat, x: Real) -> Real:
    return exp(x)-sum(x**i/factorial(i) for i in range(n))
@table(12)
def nZ(i: Nat) -> Real:
    return 6 if i == 0 else 6 if i == 1 else 6 if i == 2 else 5 if i == 3 else 6 if i == 4 else 1 if i == 5 else 1 if i == 6 else 1 if i == 7 else 1 if i == 8 else 1 if i == 9 else 1 if i == 10 else 1 if i == 11 else 0
@table(12)
def nx(i: Nat) -> Real:
    return 0.002 if i == 0 else -0.004 if i == 1 else 0.004 if i == 2 else 0.009 if i == 3 else -0.001 if i == 4 else 0.016 if i == 5 else -0.007 if i == 6 else -0.018 if i == 7 else 0.006 if i == 8 else -0.166 if i == 9 else -1.597 if i == 10 else 1.721 if i == 11 else 0
@table(12)
def ny(i: Nat) -> Real:
    return 1.721 if i == 0 else -0.723 if i == 1 else -1.727 if i == 2 else -0.497 if i == 3 else 0.712 if i == 4 else 3.165 if i == 5 else 2.348 if i == 6 else -2.108 if i == 7 else -3.782 if i == 8 else -0.773 if i == 9 else 1.982 if i == 10 else 1.758 if i == 11 else 0
@table(12)
def nz(i: Nat) -> Real:
    return 3.526 if i == 0 else 2.929 if i == 1 else 0.378 if i == 2 else -1.957 if i == 3 else -4.6 if i == 4 else 2.091 if i == 5 else 5.46 if i == 6 else 4.436 if i == 7 else 0.325 if i == 8 else -6.019 if i == 9 else -4.885 if i == 10 else -5.023 if i == 11 else 0
enn = sum(sum(nZ(i)*nZ(j)/sqrt(sqd(nx(i)-nx(j),ny(i)-ny(j),nz(i)-nz(j))) if i < j else 0 for j in range(12)) for i in range(12))

def kn() -> Nat: ...
def ln() -> Nat: ...
def rk() -> Nat: ...
def kt(i: Nat) -> Real: ...
def kw(i: Nat) -> Real: ...
def la(i: Nat) -> Real: ...
def lc(i: Nat) -> Real: ...
def ve(i: Nat) -> Real: ...
def kL(i: Nat, j: Nat) -> Real: ...
def kq(i: Nat, j: Nat) -> Real: ...
def vv(i: Nat, j: Nat) -> Real: ...
def grid(i: Nat, j: Nat) -> Real: ...
def oD(i: Nat, j: Nat) -> Real: ...
def oA(i: Nat, j: Nat) -> Real: ...
def oB(i: Nat, j: Nat) -> Real: ...
def gridn(i: Nat) -> Nat: ...
def le0() -> Real: ...
def ke() -> Real: ...
@table(kn(),kn())
def kQ(p: Nat, q: Nat) -> Real:
    return sum(kL(p,r)*kL(q,r) for r in range(kn()))
def ks(m: Nat, w: Real) -> Real:
    return kt(m//kn())+kt(m%kn())+w
def kc(m: Nat, w: Real) -> Real:
    return kQ(m//kn(),m%kn())/sqrt(ks(m,w))**3
def ker(w: Real, s: Real) -> Real:
    return sum(kc(m,w)*exp(-(1/ks(m,w))*s) for m in range(kn()*kn()))
# Radial inequalities: 0..11 the screening potentials, 12 the kernel, 13 Coulomb.
def rn(m: Nat) -> Nat:
    return ln()+10*(kn()*kn()) if m < 12 else kn()*kn() if m == 12 else ln()
@table(14,rn(0))
def ra(m: Nat, k: Nat) -> Real:
    return 0 if rn(m) <= k else 1/ks(k,0) if m == 12 else la(k) if k < ln() else 1/ks((k-ln())%(kn()*kn()),kw((k-ln())//(kn()*kn())))
@table(14,rn(0))
def rc(m: Nat, k: Nat) -> Real:
    return 0 if rn(m) <= k else -kc(k,0) if m == 12 else lc(k) if m == 13 else -vv(m,k) if k < ln() else kq(m,(k-ln())//(kn()*kn()))*kc((k-ln())%(kn()*kn()),kw((k-ln())//(kn()*kn())))
def re0(m: Nat) -> Real:
    return ve(m) if m < 12 else ke() if m == 12 else le0()
def rpos(m: Nat, s: Real) -> Real:
    return 1/sqrt(s)+min(1/sqrt(s),0.85) if m == 12 else 0
def rneg(m: Nat, s: Real) -> Real:
    return 1/max(sqrt(s),0.000001) if m == 13 else 0
def seg(m: Nat, s: Real, h: Real) -> Real:
    @table(rn(m))
    def T(k: Nat) -> Real:
        return rc(m,k)*exp(-ra(m,k)*s)
    return sum(T(k)-abs(T(k))*rem(2,ra(m,k)*h) for k in range(rn(m)))-abs(sum(T(k)*ra(m,k) for k in range(rn(m))))*h
assert all(0 < kt(i) for i in range(kn())) and all(0 < kw(i) for i in range(10))
assert all(all(0 < ra(m,k) for k in range(rn(m))) and grid(m,0) <= 0 and rneg(m,grid(m,gridn(m)))+sum(abs(rc(m,k))*exp(-ra(m,k)*grid(m,gridn(m))) for k in range(rn(m))) <= re0(m) and all(rneg(m,grid(m,i)) <= re0(m)+rpos(m,grid(m,i+1))+seg(m,(grid(m,i)+grid(m,i+1))/2,(grid(m,i+1)-grid(m,i))/2) for i in range(gridn(m))) for m in range(14))
kC = sum(kq(a,i)*kq(b,j)*ker(kw(i)+kw(j),sqd(nx(a)-nx(b),ny(a)-ny(b),nz(a)-nz(b))) for a in range(12) for i in range(10) for b in range(12) for j in range(10))

def gn() -> Nat: ...
def da(k: Nat) -> Real: ...
@table(gn())
def ga(k: Nat) -> Real:
    return la(k%ln()) if k < 12*ln() else da(k)
def dx(k: Nat) -> Real: ...
@table(gn())
def gx(k: Nat) -> Real:
    return nx(k//ln()) if k < 12*ln() else dx(k)
def dy(k: Nat) -> Real: ...
@table(gn())
def gy(k: Nat) -> Real:
    return ny(k//ln()) if k < 12*ln() else dy(k)
def dz(k: Nat) -> Real: ...
@table(gn())
def gz(k: Nat) -> Real:
    return nz(k//ln()) if k < 12*ln() else dz(k)
@table(gn())
def gu(k: Nat) -> Real:
    return nZ(k//ln())*lc(k%ln())-18*vv(k//ln(),k%ln()) if k < 12*ln() else 0
def ax(i: Nat) -> Nat: ...
def ch(i: Nat) -> Nat: ...
def md(i: Nat) -> Nat: ...
def bl(i: Nat, d: Nat) -> Real: ...
def bu(i: Nat, d: Nat) -> Real: ...
def thr(i: Nat) -> Real: ...
def gb(i: Nat) -> Real: ...
def cst(i: Nat) -> Real: ...
@table(2,gn())
def cf(m: Nat, k: Nat) -> Real:
    return gb(k)**2-gu(k) if m == 0 else -(gb(k)**2/ga(k))
@table(21,10)
def bm(j: Nat, i: Nat) -> Real:
    return sum(choose(i,l)*2**l*(-1)**(i-l)*(choose(j,l)/choose(20,l)) for l in range(10))
def mid(b: Nat, d: Nat) -> Real:
    return (bl(b,d)+bu(b,d))/2
def hw(b: Nat, d: Nat) -> Real:
    return (bu(b,d)-bl(b,d))/2
def gmax(a: Real, d: Real, h: Real) -> Real:
    return exp(-a*max(0,abs(d)-h)**2)
def pc(p: Real, q: Real, i: Nat) -> Real:
    return sum(q**j/factorial(j)*(p**(i-2*j)/factorial(i-2*j)) for j in range(i//2+1))
@table(10,10)
def cE(i: Nat, l: Nat) -> Real:
    return ((1/512 if l == 0 else -25/256 if l == 2 else 25/32 if l == 4 else -35/16 if l == 6 else 5/2 if l == 8 else 0) if i == 0 else (11/1024 if l == 1 else -55/256 if l == 3 else 77/64 if l == 5 else -11/4 if l == 7 else 11/4 if l == 9 else 0) if i == 1 else (11/2048 if l == 0 else -33/128 if l == 2 else 495/256 if l == 4 else -77/16 if l == 6 else 33/8 if l == 8 else 0) if i == 2 else (65/2048 if l == 1 else -39/64 if l == 3 else 819/256 if l == 5 else -13/2 if l == 7 else 39/8 if l == 9 else 0) if i == 3 else (39/4096 if l == 0 else -455/1024 if l == 2 else 819/256 if l == 4 else -1911/256 if l == 6 else 91/16 if l == 8 else 0) if i == 4 else (975/16384 if l == 1 else -2275/2048 if l == 3 else 5733/1024 if l == 5 else -1365/128 if l == 7 else 455/64 if l == 9 else 0) if i == 5 else (455/32768 if l == 0 else -325/512 if l == 2 else 2275/512 if l == 4 else -637/64 if l == 6 else 455/64 if l == 8 else 0) if i == 6 else (2975/32768 if l == 1 else -425/256 if l == 3 else 4165/512 if l == 5 else -119/8 if l == 7 else 595/64 if l == 9 else 0) if i == 7 else (595/32768 if l == 0 else -26775/32768 if l == 2 else 11475/2048 if l == 4 else -12495/1024 if l == 6 else 1071/128 if l == 8 else 0) if i == 8 else (8075/65536 if l == 1 else -72675/32768 if l == 3 else 43605/4096 if l == 5 else -4845/256 if l == 7 else 2907/256 if l == 9 else 0) if i == 9 else 0)
@table(10)
def cH(i: Nat) -> Real:
    return (1/512 if i == 0 else 1/1024 if i == 1 else 13/2048 if i == 2 else 7/2048 if i == 3 else 53/4096 if i == 4 else 121/16384 if i == 5 else 697/32768 if i == 6 else 417/32768 if i == 7 else 253/8192 if i == 8 else 1259/65536 if i == 9 else 0)
def pe(p: Real, q: Real) -> Real:
    e = exp(p)
    @table(20)
    def W(i: Nat) -> Real:
        return p**i/factorial(i)
    return sum(q**j/factorial(j)*(e-sum(W(i) for i in range(20-2*j))) for j in range(10))+e*rem(10,q)
def g0(a: Real, d: Real, h: Real, i: Nat) -> Real:
    return exp(-a*d**2)*pc(-2*a*d*h,-a*h**2,i)
def ge0(a: Real, d: Real, h: Real) -> Real:
    return exp(-a*d**2)*pe(abs(-2*a*d*h),abs(-a*h**2))
def gc(a: Real, d: Real, h: Real, i: Nat) -> Real:
    return g0(a,d,h,i)+sum(cE(j,i)*g0(a,d,h,10+j) for j in range(10))
def ger(a: Real, d: Real, h: Real) -> Real:
    return ge0(a,d,h)+sum(cH(j)*abs(g0(a,d,h,10+j)) for j in range(10))
def off(b: Nat, k: Nat, d: Nat) -> Real:
    return mid(b,d)-(gx(k) if d == 0 else gy(k) if d == 1 else gz(k))
def big(b: Nat, k: Nat) -> Real:
    return exp(-ga(k)*sum(max(0,abs(off(b,k,d))-hw(b,d))**2 for d in range(3)))
def leaf(b: Nat) -> Real:
    @table(gn())
    def M(k: Nat) -> Real:
        return big(b,k)
    @table(gn())
    def N(k: Nat) -> Nat:
        return 1 if thr(b) < abs(cf(md(b),k))*M(k) else 0
    nm = sum(N(k) for k in range(gn()))
    @table(gn())
    def CN(k: Nat) -> Nat:
        return sum(N(j) for j in range(k)) if N(k) == 1 else nm
    @table(nm)
    def ID(r: Nat) -> Nat:
        return sum(k if CN(k) == r else 0 for k in range(gn()))
    @table(nm,3,2)
    def EX(k: Nat, d: Nat, i: Nat) -> Real:
        return (exp(-ga(ID(k))*off(b,ID(k),d)**2) if i == 0 else -2*ga(ID(k))*off(b,ID(k),d)*hw(b,d))
    @table(nm,3,20)
    def PP(k: Nat, d: Nat, i: Nat) -> Real:
        return EX(k,d,1)**i/factorial(i)
    @table(nm,3,10)
    def QQ(k: Nat, d: Nat, i: Nat) -> Real:
        return (-ga(ID(k))*hw(b,d)**2)**i/factorial(i)
    def C0(k: Nat, d: Nat, i: Nat) -> Real:
        return EX(k,d,0)*sum(QQ(k,d,j)*PP(k,d,i-2*j) for j in range(i//2+1))
    @table(nm,3,10)
    def C1(k: Nat, d: Nat, i: Nat) -> Real:
        return C0(k,d,10+i)
    @table(3,10,nm)
    def C(d: Nat, i: Nat, k: Nat) -> Real:
        return (C0(k,d,i)+sum(cE(j,i)*C1(k,d,j) for j in range(10)))*(cf(md(b),ID(k)) if d == 0 else 1)
    @table(10,10,nm)
    def NN(i: Nat, j: Nat, k: Nat) -> Real:
        return C(0,i,k)*C(1,j,k)
    @table(10,10,10)
    def P(i: Nat, j: Nat, l: Nat) -> Real:
        return sum(NN(i,j,k)*C(2,l,k) for k in range(nm))
    err = sum(abs(cf(md(b),k))*(prod(gmax(ga(k),off(b,k,d),hw(b,d))+(ge0(ga(k),off(b,k,d),hw(b,d))+sum(cH(j)*abs(C1(CN(k),d,j)) for j in range(10))) for d in range(3))-M(k) if N(k) == 1 else M(k)) for k in range(gn()))-cst(md(b))
    @table(21,10,10)
    def P1(u: Nat, j: Nat, l: Nat) -> Real:
        return sum(bm(u,i)*P(i,j,l) for i in range(10))
    @table(21,21,10)
    def P2(u: Nat, v: Nat, l: Nat) -> Real:
        return sum(bm(v,j)*P1(u,j,l) for j in range(10))
    return 1 if all(ID(r) < gn() and N(ID(r)) == 1 and CN(ID(r)) == r for r in range(nm)) and all(not N(k) == 1 or (CN(k) < nm and ID(CN(k)) == k) for k in range(gn())) and all(err <= sum(bm(w,l)*P2(u,v,l) for l in range(10)) for u in range(21) for v in range(21) for w in range(21)) else 0
def bn() -> Nat: ...
assert gn()//16*16 == gn() and 2 <= bn() and all(0 < ga(k) for k in range(gn()))
assert all(md(m) == m and all(bl(m,d) <= -16384 and 16384 <= bu(m,d) for d in range(3)) and sum(abs(cf(m,k))*exp(-ga(k)*max(0,16384-sqrt(sqd(gx(k),gy(k),gz(k))))**2) for k in range(gn())) <= cst(m) for m in range(2))
assert all((ax(b) == 3 and all(0 < hw(b,d) for d in range(3)) and 0 < leaf(b)) or (ax(b) < 3 and b < ch(b) and ch(b)+1 < bn() and md(ch(b)) == md(b) and md(ch(b)+1) == md(b) and bl(ch(b)+1,ax(b)) <= bu(ch(b),ax(b)) and all(bl(ch(b),d) <= bl(b,d) and bu(b,d) <= bu(ch(b)+1,d) and (d == ax(b) or (bu(b,d) <= bu(ch(b),d) and bl(ch(b)+1,d) <= bl(b,d))) for d in range(3))) for b in range(bn()))

@table(gn())
def gs(k: Nat) -> Real:
    return gb(k)*sqrt(sqrt(ga(k)/pi))**3
def gd(p: Nat, q: Nat) -> Real:
    return sqd(gx(p)-gx(q),gy(p)-gy(q),gz(p)-gz(q))
tk = (1-cst(1))/2-0.000144
@table(gn(),gn())
def oG(p: Nat, q: Nat) -> Real:
    return gs(p)*gs(q)*rep(ga(p),ga(q),gd(p,q))/(4*pi*tk)
@table(rk(),gn())
def oX(p: Nat, q: Nat) -> Real:
    return sum(oA(p,k)*oG(k,q) for k in range(gn()))
@table(rk(),rk())
def oY(p: Nat, q: Nat) -> Real:
    return sum(oX(p,k)*oA(q,k) for k in range(gn()))
@table(rk(),gn())
def oZ(p: Nat, q: Nat) -> Real:
    return 2*oA(p,q)-2*oX(p,q)-sum(oY(p,k)*oB(k,q) for k in range(rk()))
assert 0 < tk and psd(gn(), lambda p, q: (1 if p == q else 0)-oG(p,q)+sum(oD(j,p)*oD(j,q)+oB(j,p)*oZ(j,q) for j in range(rk())))
trD = sum(gs(p)*gs(q)*ovl(ga(p),ga(q),gd(p,q))*sum(oD(j,p)*oD(j,q) for j in range(rk())) for p in range(gn()) for q in range(gn()))
assert 12*ln() <= gn()
esh = cst(0)+sum(nZ(a)*le0()+18*ve(a) for a in range(12))
lov = enn-2*trD-36*esh-324*kC-324*ke()-18*0.85

def un() -> Nat: ...
def ua(i: Nat) -> Real: ...
def ux(i: Nat) -> Real: ...
def uy(i: Nat) -> Real: ...
def uz(i: Nat) -> Real: ...
def uC(i: Nat, p: Nat) -> Real: ...
def ud(p: Nat, q: Nat) -> Real:
    return sqd(ux(p)-ux(q),uy(p)-uy(q),uz(p)-uz(q))
@table(un(),un())
def cx(p: Nat, q: Nat) -> Real:
    return (ua(p)*ux(p)+ua(q)*ux(q))/(ua(p)+ua(q))
@table(un(),un())
def cy(p: Nat, q: Nat) -> Real:
    return (ua(p)*uy(p)+ua(q)*uy(q))/(ua(p)+ua(q))
@table(un(),un())
def cz(p: Nat, q: Nat) -> Real:
    return (ua(p)*uz(p)+ua(q)*uz(q))/(ua(p)+ua(q))
@table(un(),un())
def uK(p: Nat, q: Nat) -> Real:
    return exp(-(ua(p)*ua(q)/(ua(p)+ua(q)))*ud(p,q))
@table(un(),un())
def uS(p: Nat, q: Nat) -> Real:
    return ovl(ua(p),ua(q),ud(p,q))
@table(un(),un())
def uH(p: Nat, q: Nat) -> Real:
    return (qm_slopes(ua(p),ux(p),0,ua(q),ux(q),0)*qm_overlap(ua(p),uy(p),0,ua(q),uy(q),0)*qm_overlap(ua(p),uz(p),0,ua(q),uz(q),0)+qm_overlap(ua(p),ux(p),0,ua(q),ux(q),0)*qm_slopes(ua(p),uy(p),0,ua(q),uy(q),0)*qm_overlap(ua(p),uz(p),0,ua(q),uz(q),0)+qm_overlap(ua(p),ux(p),0,ua(q),ux(q),0)*qm_overlap(ua(p),uy(p),0,ua(q),uy(q),0)*qm_slopes(ua(p),uz(p),0,ua(q),uz(q),0))/2-sum(nZ(i)*(uK(p,q)*(2*pi/(ua(p)+ua(q))*soft(ua(p)+ua(q),sqd(cx(p,q)-nx(i),cy(p,q)-ny(i),cz(p,q)-nz(i))))) for i in range(12))
@table(18,18)
def uW(i: Nat, j: Nat) -> Real:
    return sum(uC(j,p)*sum(uS(p,q)*uC(i,q) for q in range(un())) for p in range(un()))-sum(uW(k,j)*uW(k,i)/uW(k,k) for k in range(i))
@table(18,un())
def uU(i: Nat, p: Nat) -> Real:
    return (uC(i,p)-sum(uW(k,i)/sqrt(uW(k,k))*uU(k,p) for k in range(i)))/sqrt(uW(i,i))
@table(un(),un())
def uP(p: Nat, q: Nat) -> Real:
    return sum(uU(i,p)*uU(i,q) for i in range(18))
def uE(p: Nat, q: Nat, r: Nat, s: Nat) -> Real:
    return uK(p,q)*uK(r,s)*rep(ua(p)+ua(q),ua(r)+ua(s),sqd(cx(p,q)-cx(r,s),cy(p,q)-cy(r,s),cz(p,q)-cz(r,s)))
def mul2(p: Nat, q: Nat) -> Real:
    return real(1)/2 if q == p else 1
upv = enn+2*sum(uP(p,q)*uH(p,q) for p in range(un()) for q in range(un()))+sum(mul2(p,q)*sum(mul2(r,s)*((8*uP(p,q)*uP(r,s)-2*uP(p,s)*uP(q,r)-2*uP(p,r)*uP(q,s))*uE(p,q,r,s)) for r in range(un()) for s in range(r+1)) for p in range(un()) for q in range(p+1))
assert all(0 < ua(p) for p in range(un())) and all(0 < uW(i,i) for i in range(18))

assert -204.94 <= show(lov) and show(upv) < -180.1273
```

The certificate's arrays, by value or by size: un = 125; ua: 125; uC: 18 × 125; ux: 125; uy: 125; uz: 125; kn = 28; ln = 57; kt: 28; kw: 10; la: 57; lc: 57; ve: 12; kL: 28 × 28; kq: 12 × 10; vv: 12 × 57; le0 = 0.00044815632438741955; ke = 1e-05; gridn = [9638, 10069, 9826, 8795, 9537, 3802, 6375, 4675, 4596, 4217, 4056, 4015, 92797, 204211]; grid: 14 × 204212; md: 55042; bl: 55042 × 3; bu: 55042 × 3; ax: 55042; ch: 55042; thr: 55042; bn = 55042; gn = 6752; da: 6752; dx: 6752; dy: 6752; dz: 6752; gb: 6752; cst = [0.02513306657524421, 0.182]; rk = 36; oD: 36 × 6752; oA: 36 × 6752; oB: 36 × 6752.

The calls to `show` printed:

```text
[-204.7546073772064904039425 +/- 6.14e-13]
[-180.1302520634850285879969 +/- 2.42e-5]
```

## Proof

Comments that start with `-->` or `/->` are Lean's own output: what is new in the first goal and its hypotheses before the next tactic, apart from very long entries. In them, … is a subterm that hasn't changed since that goal or hypothesis was last shown.

```lean
-- Left out here: 937 repetitive declarations (Config, unit, unitOf, …, gau).
section
open QM Numerics Finset Real
noncomputable section
@[fun_prop] lemma gau_trial {a:ℝ} (h:0<a) (c:Space) : Trial (gau a c) := by
  unfold gau; fun_prop (disch := positivity)
lemma gau_h (a c x) : gau a c x = hermiteGauss a 0 (c-x) := by rw [hermiteGauss_zero,gau,norm_sub_rev]
lemma nsq (x:Space) : ‖x‖^2 = sqd (x 0) (x 1) (x 2) := by
  rw [EuclideanSpace.norm_sq_eq]; simp [sqd,Fin.sum_univ_three,sq]
lemma soft_eq (p d) : soft p d = boys 0 (p*d) := by
  unfold soft; split_ifs with h
  --> h : 1e-6 < p * d  ⊢ erf √(p * d) / √(p * d) * (√π / 2) = boys 0 (p * d)
  · have h:0<p*d := by linarith
    have := softCoulomb_eq_erf 1 (sqrt_pos.2 h).ne'
    --> this : softCoulomb 1 √(p * d) = erf (1 * √(p * d)) / √(p * d)
    simp only [softCoulomb_eq_boys,one_mul,one_pow,sq_sqrt h.le] at this
    --> this : 2 * 1 / √π * boys 0 (p * d) = erf √(p * d) / √(p * d)
    rw [←this]; /-> ⊢ 2 * 1 / √π * boys 0 (p * d) * (√π / 2) = boys 0 (p * d) -/ field_simp
  --> h : ¬1e-6 < p * d  ⊢ boys 0 (p * d) = boys 0 (p * d)
  · rfl
lemma hc0 (p X) : hermiteCoulomb 0 p 0 X = soft p (‖X‖^2) := by
  rw [show (0:Fin 3→ℕ)=![0,0,0] by decide,hermiteCoulomb_zero,soft_eq,nsq]; /-> ⊢ (-2 * p) ^ 0 * boys 0 (p * (X.ofLp 0 ^ 2 + X.ofLp 1 ^ 2 + X.ofLp 2 ^ 2)) = boys 0 (p * sqd (X.ofLp 0) (X.ofLp 1) (X.ofLp 2)) -/ simp [sqd,sq]
def CC (f g:Space→ℝ) := ∫ x,∫ y,f x*g y/‖x-y‖
lemma gau_rep {a b} (h:0<a) (k:0<b) (P Q) : CC (gau a P) (gau b Q) = rep a b (‖P-Q‖^2) := by
  simp [CC,gau_h,hermiteGauss_repulsion h k,hc0,rep]
lemma gau_ovl {a b} (h:0<a) (k:0<b) (P Q) : ∫ x,gau a P x*gau b Q x = ovl a b (‖P-Q‖^2) := by
  simp only [gau_h,hermiteGauss_overlap h k.le]; simp [ovl,hermiteGauss_zero]
def nP (i:ℕ) : Space := !₂[nx i,ny i,nz i]
def VN (x:Space) := ∑ i∈range 12,nZ i*(1/‖x-nP i‖)
@[fun_prop] lemma VN_w : Weight VN := by unfold VN; fun_prop
lemma VN_eq (x:Space) : (nuclei.map fun n=>n.1/‖x-n.2‖).sum=VN x := by
  simp [VN,nuclei,sum_range_succ,nP,nx,ny,nz,nZ,div_eq_mul_inv,add_assoc]
lemma enn_eq : nuclearRepulsion nuclei=enn := by
  have e (x:Space) : ‖x‖=√(sqd (x 0) (x 1) (x 2)) := by rw [←nsq]; /-> ⊢ ‖x‖ = √(‖x‖ ^ 2) -/ simp
  have : nuclei=(List.range 12).map fun i=>(nZ i,nP i) := by
    simp [nuclei,List.range_succ,nP,nx,ny,nz,nZ]
  rw [this]
  --> ⊢ nuclearRepulsion (List.map (fun i => (nZ i, nP i)) (List.range 12)) = enn
  simp [List.range_succ,nuclearRepulsion,enn,sum_range_succ,e,nP,add_assoc]
lemma hf_eq (φ:Fin 18→Space→ℝ) (h:∀ i,Trial (φ i)) : hartreeFock nuclei φ φ =
    enn+2*∑ i,form₁ (fun x=> -VN x) (φ i) (φ i)+∑ i,∑ j,(2*CC (φ i*φ i) (φ j*φ j)-CC (φ i*φ j) (φ i*φ j)) := by
  have a (x) : ∑ i,φ i x^2+∑ i,φ i x^2=∑ i,2*(φ i x*φ i x) := by simp [two_mul,sum_add_distrib,sq]
  have b := repulsion_sum_sum (ρ:=fun i x=>φ i x*φ i x) (σ:=fun i x=>φ i x*φ i x) univ univ (fun _=>2) (fun _=>2) (by intros;fun_prop) (by intros;/-> j✝ : Fin 18;  a✝ : j✝ ∈ univ  ⊢ Rapid fun x => φ j✝ x * φ j✝ x -/ fun_prop)
  --> b : ∫ (x : Space) (y : Space), ((∑ i, 2 * (φ i x * φ i x)) * ∑ j, 2 * (φ j y * φ j y)) / ‖x - y‖ = ∑ i, 2 * ∑ j, 2 * ∫ (x : Space) (y : Space), φ i x * φ i x * (φ j y * φ j y) / ‖x - y‖
  have c : ∫ x,VN x*∑ i,2*(φ i x*φ i x)=2*∑ i,∫ x,VN x*φ i x^2 := by
    simp only [mul_sum,←sq,mul_left_comm _ (2:ℝ)]
    --> ⊢ ∫ (x : Space), ∑ x_1, 2 * (VN x * φ x_1 x ^ 2) = ∑ i, 2 * ∫ (x : Space), VN x * φ i x ^ 2
    rw [integral_finsetSum _ (by intros;fun_prop)]; /-> ⊢ ∑ i, ∫ (a : Space), 2 * (VN a * φ i a ^ 2) = ∑ i, 2 * ∫ (x : Space), VN x * φ i x ^ 2 -/ simp only [integral_const_mul]
  have d (i) := form₁_self (V:=fun x=> -VN x) (by fun_prop) (h i)
  --> d : ∀ (i : Fin 18), form₁ (fun x => -VN x) (φ i) (φ i) = (∫ (x : Space), gradSq (φ i) x) / 2 + ∫ (x : Space), -VN x * φ i x ^ 2
  simp only [hartreeFock,oneSpin,electrostatic,selfRepulsion,a,b,VN_eq,c,d,enn_eq]
  simp only [CC,gradientEnergy,gradSq,pd,QM.unit,←sum_div,integral_div,←mul_sum,sum_sub_distrib,sum_add_distrib,neg_mul,integral_neg,sum_neg_distrib,Pi.mul_apply]
  ring
lemma rem_le (n) {x m:ℝ} (h:|x| ≤ m) : |rem n x| ≤ rem n m := by
  have s (x:ℝ) : HasSum (fun i=>x^(i+n)/((i+n).factorial:ℝ)) (rem n x) := by
    have := NormedSpace.expSeries_div_hasSum_exp x
    --> this : HasSum (fun n => x ^ n / ↑n.factorial) (NormedSpace.exp x)
    rw [←Real.exp_eq_exp_ℝ] at this
    --> this : HasSum (fun n => x ^ n / ↑n.factorial) (rexp x)
    exact (hasSum_nat_add_iff' n).2 this
  refine (s x).norm_le_of_bounded (s m) fun i=>?_
  --> i : ℕ  ⊢ ‖x ^ (i + n) / ↑(i + n).factorial‖ ≤ m ^ (i + n) / ↑(i + n).factorial
  simp only [norm_div,norm_pow,Real.norm_eq_abs,Nat.abs_cast]; /-> ⊢ |x| ^ (i + n) / ↑(i + n).factorial ≤ m ^ (i + n) / ↑(i + n).factorial -/ gcongr
end
end

-- Module R
def R.Facts : Prop :=
  ((∀ «i» : ℕ, «i» < (Numerics.«kn») → ((0 : ℝ) < (Numerics.«kt» «i»))) ∧ (∀ «i» : ℕ, «i» < (10 : ℕ) → ((0 : ℝ) < (Numerics.«kw» «i»)))) ∧
  (∀ «m» : ℕ, «m» < (14 : ℕ) → ((∀ «k» : ℕ, «k» < (Numerics.«rn» «m») → ((0 : ℝ) < (Numerics.«ra» «m» «k»))) ∧ (((Numerics.«grid» «m» (0 : … (the rest restates the numerics in Lean)
section
open QM Numerics Finset Real
noncomputable section
lemma rad (h:R.Facts) (m) (hm:m<14) {s:ℝ} (hs:0<s) : rneg m s ≤ re0 m+rpos m s+∑ k∈range (rn m),rc m k*exp (-ra m k*s) := by
  obtain ⟨a,b,c,d⟩ := h.2.1 m hm
  --> a : ∀ k < rn m, 0 < ra m k;  b : grid m 0 ≤ 0
  --> c : rneg m (grid m (gridn m)) + ∑ k ∈ range (rn m), |rc m k| * rexp (-ra m k * grid m (gridn m)) ≤ re0 m
  --> d : ∀ i < gridn m, rneg m (grid m i) ≤ re0 m + rpos m (grid m (i + 1)) + seg m ((grid m i + grid m (i + 1)) / 2) ((grid m (i + 1) - grid m i) / 2)
  have N {l} (h:l ≤ s) : rneg m s ≤ rneg m l := by unfold rneg; split_ifs; gcongr; /-> h✝ : ¬m = 13  ⊢ 0 ≤ 0 -/ rfl
  have E (n) : s ≤ grid m n → ∃ i<n,grid m i ≤ s ∧ s ≤ grid m (i+1) := by
    induction n with
    --> ⊢ s ≤ grid m 0 → ∃ i < 0, grid m i ≤ s ∧ s ≤ grid m (i + 1)
    | zero => intro h; /-> h : s ≤ grid m 0 -/ linarith
    | succ n ih =>
      --> ih : s ≤ grid m n → ∃ i < n, grid m i ≤ s ∧ s ≤ grid m (i + 1)
      --> ⊢ s ≤ grid m (n + 1) → ∃ i < n + 1, grid m i ≤ s ∧ s ≤ grid m (i + 1)
      intro h; rcases le_total s (grid m n) with k|k
      --> h : s ≤ grid m (n + 1);  k : s ≤ grid m n
      · obtain ⟨i,p,q⟩:=ih k; /-> i : ℕ;  p : i < n;  q : grid m i ≤ s ∧ s ≤ grid m (i + 1) -/ exact ⟨i,by omega,q⟩
      --> h : s ≤ grid m (n + 1);  k : grid m n ≤ s
      · exact ⟨n,by omega,k,h⟩
  rcases le_total s (grid m (gridn m)) with k|l
  --> k : s ≤ grid m (gridn m)
  · obtain ⟨i,hi,l,u⟩:=E _ k
    --> i : ℕ;  hi : i < gridn m;  l : grid m i ≤ s;  u : s ≤ grid m (i + 1)
    grw [N l,d i hi]
    --> ⊢ re0 m + rpos m (grid m (i + 1)) + seg m ((grid m i + grid m (i + 1)) / 2) ((grid m (i + 1) - grid m i) / 2) ≤ …
    have P : rpos m (grid m (i+1)) ≤ rpos m s := by unfold rpos; split_ifs; gcongr; /-> h✝ : ¬m = 12  ⊢ 0 ≤ 0 -/ rfl
    refine add_le_add (by linarith) ?_
    --> ⊢ seg m ((grid m i + grid m (i + 1)) / 2) ((grid m (i + 1) - grid m i) / 2) ≤ ∑ k ∈ range (rn m), rc m k * rexp (-ra m k * s)
    have z : |s-(grid m i+grid m (i+1))/2| ≤ (grid m (i+1)-grid m i)/2 := by rw [abs_le]; /-> ⊢ -((grid m (i + 1) - grid m i) / 2) ≤ s - (grid m i + grid m (i + 1)) / 2 ∧ s - (grid m i + grid m (i + 1)) / 2 ≤ (grid m (i + 1) - grid m i) / 2 -/ constructor <;> linarith
    generalize (grid m i+grid m (i+1))/2=t at *
    --> t : ℝ;  z : |s - t| ≤ (grid m (i + 1) - grid m i) / 2
    --> ⊢ seg m t ((grid m (i + 1) - grid m i) / 2) ≤ ∑ k ∈ range (rn m), rc m k * rexp (-ra m k * s)
    generalize (grid m (i+1)-grid m i)/2=w at *
    --> w : ℝ;  z : |s - t| ≤ w  ⊢ seg m t w ≤ ∑ k ∈ range (rn m), rc m k * rexp (-ra m k * s)
    have y (v:ℝ) : v*(s-t) ≤ |v| *w := by grw [←z,←abs_mul]; /-> ⊢ v * (s - t) ≤ |v * (s - t)| -/ exact le_abs_self _
    simp only [seg]; grw [←y]; rw [sum_mul,←sum_sub_distrib]
    --> ⊢ ∑ x ∈ range (rn m), (rc m x * rexp (-ra m x * t) - |rc m x * rexp (-ra m x * t)| * rem 2 (ra m x * w) - rc m x * rexp (-ra m x * t) * ra m x * (s - t)) ≤ …
    refine sum_le_sum fun k hk=>?_
    --> k : ℕ;  hk : k ∈ range (rn m)
    --> ⊢ rc m k * rexp (-ra m k * t) - |rc m k * rexp (-ra m k * t)| * rem 2 (ra m k * w) - rc m k * rexp (-ra m k * t) * ra m k * (s - t) ≤ rc m k * rexp (-ra m k * s)
    have p:=a k (mem_range.1 hk)
    --> p : 0 < ra m k
    have : |-ra m k*(s-t)| ≤ ra m k*w := by grw [abs_mul,abs_neg,abs_of_pos p,z]
    grw [←rem_le 2 this,←abs_mul,←neg_le_abs]
    --> ⊢ rc m k * rexp (-ra m k * t) - -(rc m k * rexp (-ra m k * t) * rem 2 (-ra m k * (s - t))) - … ≤ rc m k * rexp (-ra m k * s)
    rw [show -ra m k*s= -ra m k*t+ -ra m k*(s-t) by ring,exp_add]
    --> ⊢ … ≤ rc m k * (rexp (-ra m k * t) * rexp (-ra m k * (s - t)))
    apply le_of_eq; simp [rem,sum_range_succ]; /-> ⊢ rc m k * rexp (-(ra m k * t)) + rc m k * rexp (-(ra m k * t)) * (rexp (-(ra m k * (s - t))) - (1 + -(ra m k * (s - t)))) - rc m k * rexp (-(ra m k * t)) * ra m k * (s - t) = rc m k * (rexp (-(ra m k * t)) * rexp (-(ra m k * (s - t)))) -/ ring
  --> l : grid m (gridn m) ≤ s
  · have P : 0 ≤ rpos m s := by unfold rpos; /-> ⊢ 0 ≤ if m = 12 then 1 / √s + min (1 / √s) 0.85 else 0 -/ split_ifs <;> positivity
    have : ∑ k∈range (rn m),-(rc m k*exp (-ra m k*s)) ≤ ∑ k∈range (rn m),|rc m k| *exp (-ra m k*grid m (gridn m)) := sum_le_sum fun k hk=>by
      --> k : ℕ;  hk : k ∈ range (rn m)
      --> ⊢ -(rc m k * rexp (-ra m k * s)) ≤ |rc m k| * rexp (-ra m k * grid m (gridn m))
      rw [←neg_mul]; /-> ⊢ -rc m k * rexp (-ra m k * s) ≤ |rc m k| * rexp (-ra m k * grid m (gridn m)) -/ exact mul_le_mul (neg_le_abs _) (exp_le_exp.2 (by nlinarith [a k (mem_range.1 hk)])) (exp_pos _).le (abs_nonneg _)
    rw [sum_neg_distrib] at this; /-> this : -∑ x ∈ range (rn m), rc m x * rexp (-ra m x * s) ≤ … -/ linarith [N l]
lemma src {n} {f g:ℕ→ℝ} (h:∀ i<n,f i=g i) : ∑ i∈range n,f i=∑ i∈range n,g i := sum_congr rfl fun i k=>h i (mem_range.1 k)
lemma radK (h:R.Facts) {r:ℝ} (hr:0<r) : ker 0 (r^2) ≤ ke+(1/r+min (1/r) 0.85) := by
  have := rad h 12 (by omega) (pow_pos hr 2)
  --> this : rneg 12 (r ^ 2) ≤ re0 12 + rpos 12 (r ^ 2) + ∑ k ∈ range (rn 12), rc 12 k * rexp (-ra 12 k * r ^ 2)
  rw [src (g:=fun k=> -(kc k 0*exp (-(1/ks k 0)*r^2))) (fun i h=>by simp [rc,ra,h.not_ge])] at this
  --> this : rneg 12 (r ^ 2) ≤ re0 12 + rpos 12 (r ^ 2) + ∑ i ∈ range (rn 12), -(kc i 0 * rexp (-(1 / ks i 0) * r ^ 2))
  simpa [rneg,rpos,re0,rn,hr.le,ker] using this
lemma radC (h:R.Facts) {r:ℝ} (hr:0<r) : 1/r ≤ 0.000001*(1/r^2)+(le0+∑ k∈range ln,lc k*exp (-la k*r^2)) := by
  have := rad h 13 (by omega) (pow_pos hr 2)
  --> this : rneg 13 (r ^ 2) ≤ re0 13 + rpos 13 (r ^ 2) + ∑ k ∈ range (rn 13), rc 13 k * rexp (-ra 13 k * r ^ 2)
  rw [src (g:=fun k=>lc k*exp (-la k*r^2)) (fun i h=>by simp [rc,ra,h.not_ge,show i<ln from h])] at this
  --> this : rneg 13 (r ^ 2) ≤ re0 13 + rpos 13 (r ^ 2) + ∑ i ∈ range (rn 13), lc i * rexp (-la i * r ^ 2)
  have : 1/max r 0.000001 ≤ le0+∑ k∈range ln,lc k*exp (-la k*r^2) := by simpa [rneg,rpos,re0,rn,hr.le] using this
  grw [←this]; rcases le_total r 0.000001 with k|k
  --> k : r ≤ 1e-6  ⊢ 1 / r ≤ 1e-6 * (1 / r ^ 2) + 1 / max r 1e-6
  · refine le_add_of_le_of_nonneg ?_ (by positivity)
    --> ⊢ 1 / r ≤ 1e-6 * (1 / r ^ 2)
    grw [←k]; apply le_of_eq; /-> ⊢ 1 / r = r * (1 / r ^ 2) -/ field_simp
  --> k : 1e-6 ≤ r  ⊢ 1 / r ≤ 1e-6 * (1 / r ^ 2) + 1 / max r 1e-6
  · rw [max_eq_left k]; /-> ⊢ 1 / r ≤ 1e-6 * (1 / r ^ 2) + 1 / r -/ exact le_add_of_nonneg_left (by positivity)
lemma radV (h:R.Facts) (m) (hm:m<12) {s:ℝ} (hs:0<s) : ∑ k∈range ln,vv m k*exp (-la k*s) ≤ ve m+∑ i∈range 10,kq m i*ker (kw i) s := by
  have := rad h m (by omega) hs
  --> this : rneg m s ≤ re0 m + rpos m s + ∑ k ∈ range (rn m), rc m k * rexp (-ra m k * s)
  have a:m≠12 := by omega
  have b:m≠13 := by omega
  simp only [rneg,rpos,re0,rn,a,b,hm,if_true,if_false] at this
  --> this : 0 ≤ ve m + 0 + ∑ x ∈ range (ln + 10 * (kn * kn)), rc m x * rexp (-ra m x * s)
  rw [sum_range_add,src (n:=ln) (g:=fun k=> -(vv m k*exp (-la k*s))) (fun i h=>by simp [rc,ra,rn,hm,a,b,h,(Nat.lt_add_right _ h).not_ge]),
    src (n:=10*_) (g:=fun k=>kq m (k/(kn*kn))*(kc (k%(kn*kn)) (kw (k/(kn*kn)))*exp (-(1/ks (k%(kn*kn)) (kw (k/(kn*kn))))*s))) (fun i h=>by simp [rc,ra,rn,hm,a,b,h.not_ge,mul_assoc]),
    sum_range_div_mod 10 (kn*kn) (fun i k=>kq m i*(kc k (kw i)*exp (-(1/ks k (kw i))*s))),sum_neg_distrib] at this
  --> this : 0 ≤ ve m + 0 + (-∑ x ∈ range ln, vv m x * rexp (-la x * s) + ∑ i ∈ range 10, ∑ j ∈ range (kn * kn), kq m i * (kc j (kw i) * rexp (-(1 / ks j (kw i)) * s)))
  simp only [ker,mul_sum]; /-> ⊢ … ≤ ve m + ∑ i ∈ range 10, ∑ i_1 ∈ range (kn * kn), kq m i * (kc i_1 (kw i) * rexp (-(1 / ks i_1 (kw i)) * s)) -/ linarith
lemma pk_comb {X Y I:Type} {K:X→X→ℝ} (h:PosKernel K) (s:Finset I) (c:I→ℝ) (p:Y→I→X) : PosKernel fun x y=>∑ i∈s,∑ j∈s,c i*c j*K (p x i) (p y j) := by
  refine ⟨fun x y=>?_,fun n d x=>?_⟩
  --> x y : Y
  --> ⊢ ∑ i ∈ s, ∑ j ∈ s, c i * c j * K (p x i) (p y j) = ∑ i ∈ s, ∑ j ∈ s, c i * c j * K (p y i) (p x j)
  · rw [sum_comm]; /-> ⊢ ∑ y_1 ∈ s, ∑ x_1 ∈ s, c x_1 * c y_1 * K (p x x_1) (p y y_1) = ∑ i ∈ s, ∑ j ∈ s, c i * c j * K (p y i) (p x j) -/ exact sum_congr rfl fun i _=>sum_congr rfl fun j _=>by rw [h.symm,mul_comm (c i)]
  --> n : ℕ;  d : Fin n → ℝ;  x : Fin n → Y
  --> ⊢ 0 ≤ ∑ i, ∑ j, (d i * ∑ i_1 ∈ s, ∑ j_1 ∈ s, c i_1 * c j_1 * K (p (x i) i_1) (p (x j) j_1)) * d j
  refine (h.sum_nonneg (univ×ˢs) (fun a=>d a.1*c a.2) fun a=>p (x a.1) a.2).trans_eq ?_
  --> ⊢ ∑ i ∈ univ ×ˢ s, ∑ j ∈ univ ×ˢ s, d i.1 * c i.2 * K (p (x i.1) i.2) (p (x j.1) j.2) * (d j.1 * c j.2) = …
  simp only [sum_product,mul_sum,sum_mul]; refine sum_congr rfl fun _ _=>?_
  --> x✝¹ : Fin n;  x✝ : x✝¹ ∈ univ
  --> ⊢ ∑ x_1 ∈ s, ∑ x_2, ∑ x_3 ∈ s, d x✝¹ * c x_1 * K (p (x x✝¹) x_1) (p (x x_2) x_3) * (d x_2 * c x_3) = ∑ x_1, ∑ x_2 ∈ s, ∑ i ∈ s, d x✝¹ * (c x_2 * c i * K (p (x x✝¹) x_2) (p (x x_1) i)) * d x_1
  rw [sum_comm]; /-> ⊢ ∑ y, ∑ x_1 ∈ s, ∑ x_2 ∈ s, d x✝¹ * c x_1 * K (p (x x✝¹) x_1) (p (x y) x_2) * (d y * c x_2) = … -/ exact sum_congr rfl fun _ _=>sum_congr rfl fun _ _=>sum_congr rfl fun _ _=>by ring
lemma pk_ker (h:R.Facts) : PosKernel fun x y:Space×ℝ=>ker (|x.2|+|y.2|) (‖x.1-y.1‖^2) := by
  have a := posKernel_cloud_overlap (X:=(Space×ℝ)×Fin kn) (·.1.1) (s:=fun x=>kt x.2+|x.1.2|) fun x=>by have:=h.1.1 _ x.2.2; /-> x : (Space × ℝ) × Fin kn;  this : 0 < kt ↑x.2  ⊢ 0 < kt ↑x.2 + |x.1.2| -/ positivity
  --> a : PosKernel fun x y => rexp (-‖x.1.1 - y.1.1‖ ^ 2 / (kt ↑x.2 + |x.1.2| + (kt ↑y.2 + |y.1.2|))) / √(kt ↑x.2 + |x.1.2| + (kt ↑y.2 + |y.1.2|)) ^ 3
  convert PosKernel.sum (s:=range kn) fun r _=>pk_comb a univ (fun i:Fin kn=>kL i r) Prod.mk using 3 with x y
  --> x y : Space × ℝ
  --> ⊢ … = ∑ a ∈ range kn, ∑ i, ∑ j, kL (↑i) a * kL (↑j) a * (rexp (-‖(x, i).1.1 - (y, j).1.1‖ ^ 2 / (kt ↑(x, i).2 + |(x, i).1.2| + (kt ↑(y, j).2 + |(y, j).1.2|))) / √(kt ↑(x, i).2 + |(x, i).1.2| + (kt ↑(y, j).2 + |(y, j).1.2|)) ^ 3)
  simp only [ker,kc,ks]
  --> ⊢ ∑ m ∈ range (kn * kn), kQ (m / kn) (m % kn) / √(kt (m / kn) + kt (m % kn) + (|x.2| + |y.2|)) ^ 3 * rexp (-(1 / (kt (m / kn) + kt (m % kn) + (|x.2| + |y.2|))) * ‖x.1 - y.1‖ ^ 2) = ∑ x_1 ∈ range kn, ∑ x_2, ∑ x_3, kL (↑x_2) x_1 * kL (↑x_3) x_1 * (rexp (-‖x.1 - y.1‖ ^ 2 / (kt ↑x_2 + |x.2| + (kt ↑x_3 + |y.2|))) / √(kt ↑x_2 + |x.2| + (kt ↑x_3 + |y.2|)) ^ 3)
  rw [sum_range_div_mod kn kn fun i j=>kQ i j/√(kt i+kt j+(|x.2|+|y.2|))^3*exp (-(1/(kt i+kt j+(|x.2|+|y.2|)))*‖x.1-y.1‖^2)]
  --> ⊢ ∑ i ∈ range kn, ∑ j ∈ range kn, kQ i j / √(kt i + kt j + (|x.2| + |y.2|)) ^ 3 * rexp (-(1 / (kt i + kt j + (|x.2| + |y.2|))) * ‖x.1 - y.1‖ ^ 2) = …
  symm; rw [sum_comm,sum_range]; refine sum_congr rfl fun i _=>?_
  --> i : Fin kn;  x✝ : i ∈ univ
  --> ⊢ ∑ x_1 ∈ range kn, ∑ x_2, kL (↑i) x_1 * kL (↑x_2) x_1 * (rexp (-‖x.1 - y.1‖ ^ 2 / (kt ↑i + |x.2| + (kt ↑x_2 + |y.2|))) / √(kt ↑i + |x.2| + (kt ↑x_2 + |y.2|)) ^ 3) = ∑ j ∈ range kn, kQ (↑i) j / √(kt ↑i + kt j + (|x.2| + |y.2|)) ^ 3 * rexp (-(1 / (kt ↑i + kt j + (|x.2| + |y.2|))) * ‖x.1 - y.1‖ ^ 2)
  rw [sum_comm,sum_range]; refine sum_congr rfl fun j _=>?_
  --> j : Fin kn;  x✝ : j ∈ univ
  --> ⊢ ∑ x_1 ∈ range kn, kL (↑i) x_1 * kL (↑j) x_1 * (rexp (-‖x.1 - y.1‖ ^ 2 / (kt ↑i + |x.2| + (kt ↑j + |y.2|))) / √(kt ↑i + |x.2| + (kt ↑j + |y.2|)) ^ 3) = kQ ↑i ↑j / √(kt ↑i + kt ↑j + (|x.2| + |y.2|)) ^ 3 * rexp (-(1 / (kt ↑i + kt ↑j + (|x.2| + |y.2|))) * ‖x.1 - y.1‖ ^ 2)
  rw [←sum_mul,kQ,add_add_add_comm,neg_mul,one_div_mul_eq_div,neg_div]; /-> ⊢ (∑ i_1 ∈ range kn, kL (↑i) i_1 * kL (↑j) i_1) * (rexp (-(‖x.1 - y.1‖ ^ 2 / (kt ↑i + kt ↑j + (|x.2| + |y.2|)))) / …) = (∑ r ∈ range kn, kL (↑i) r * kL (↑j) r) / √(kt ↑i + kt ↑j + (|x.2| + |y.2|)) ^ 3 * rexp (-(‖x.1 - y.1‖ ^ 2 / (kt ↑i + kt ↑j + (|x.2| + |y.2|)))) -/ ring
def VS (x:Space) := ∑ a∈range 12,∑ i∈range 10,kq a i*ker (kw i) (‖x-nP a‖^2)
def KK (x y:Space) := ker 0 (‖x-y‖^2)-VS x-VS y+kC
lemma pk_KK (h:R.Facts) : PosKernel KK := by
  have w (i:Fin 10) := abs_of_pos (h.1.2 i i.2)
  --> w : ∀ (i : Fin 10), |kw ↑i| = kw ↑i
  have c : kC=∑ a∈range 12,∑ i∈range 10,∑ b∈range 12,∑ j∈range 10,kq a i*kq b j*ker (kw i+kw j) (‖nP a-nP b‖^2) := by simp only [nsq]; /-> ⊢ kC = ∑ x ∈ range 12, ∑ x_1 ∈ range 10, ∑ x_2 ∈ range 12, ∑ x_3 ∈ range 10, kq x x_1 * kq x_2 x_3 * ker (kw x_1 + kw x_3) (sqd ((nP x - nP x_2).ofLp 0) ((nP x - nP x_2).ofLp 1) ((nP x - nP x_2).ofLp 2)) -/ rfl
  convert pk_comb (pk_ker h) (univ:Finset (Option (Fin 12×Fin 10))) (fun o=>o.elim 1 fun a=> -kq a.1 a.2) (fun (x:Space) o=>o.elim (x,0) fun a=>(nP a.1,kw a.2)) using 3 with x y
  --> x y : Space
  --> ⊢ KK x y = ∑ i, ∑ j, ((i.elim 1 fun a => -kq ↑a.1 ↑a.2) * j.elim 1 fun a => -kq ↑a.1 ↑a.2) * ker (|(i.elim (x, 0) fun a => (nP ↑a.1, kw ↑a.2)).2| + |(j.elim (y, 0) fun a => (nP ↑a.1, kw ↑a.2)).2|) (‖(i.elim (x, 0) fun a => (nP ↑a.1, kw ↑a.2)).1 - (j.elim (y, 0) fun a => (nP ↑a.1, kw ↑a.2)).1‖ ^ 2)
  simp only [KK,VS,c,sum_range,Fintype.sum_option,Option.elim,Fintype.sum_prod_type,w,abs_zero,add_zero,zero_add,one_mul,mul_one,neg_mul,mul_neg,neg_neg,sum_add_distrib,sum_neg_distrib,norm_sub_rev (nP _) y]; ring
lemma ker_bd (h:R.Facts) {w:ℝ} (hw:0 ≤ w) (r:ℝ) : |ker w (r^2)| ≤ ∑ m∈range (kn*kn),|kc m w| := by
  unfold ker; grw [abs_sum_le_sum_abs]; refine sum_le_sum fun m hm=>?_
  --> m : ℕ;  hm : m ∈ range (kn * kn)  ⊢ |kc m w * rexp (-(1 / ks m w) * r ^ 2)| ≤ |kc m w|
  rw [mem_range] at hm
  --> hm : m < kn * kn
  have a:=h.1.1 (m/kn) (Nat.div_lt_of_lt_mul hm)
  --> a : 0 < kt (m / kn)
  have b:=h.1.1 (m%kn) (Nat.mod_lt _ (by nlinarith))
  --> b : 0 < kt (m % kn)
  rw [abs_mul,abs_exp]; refine mul_le_of_le_one_right (abs_nonneg _) ?_
  --> ⊢ rexp (-(1 / ks m w) * r ^ 2) ≤ 1
  rw [exp_le_one_iff,neg_mul,neg_nonpos,ks]; /-> ⊢ 0 ≤ 1 / (kt (m / kn) + kt (m % kn) + w) * r ^ 2 -/ positivity
@[fun_prop] lemma ker_m (w) : Measurable (ker w) := by unfold ker; /-> ⊢ Measurable fun s => ∑ m ∈ range (kn * kn), kc m w * rexp (-(1 / ks m w) * s) -/ fun_prop
@[fun_prop] lemma VS_m : Measurable VS := by unfold VS; /-> ⊢ Measurable fun x => ∑ a ∈ range 12, ∑ i ∈ range 10, kq a i * ker (kw i) (‖x - nP a‖ ^ 2) -/ fun_prop
lemma VS_bd (h:R.Facts) : ∃ C,∀ x,|VS x| ≤ C := by
  refine ⟨∑ a∈range 12,∑ i∈range 10,|kq a i| *∑ m∈range (kn*kn),|kc m (kw i)|,fun x=>?_⟩
  --> x : Space  ⊢ |VS x| ≤ ∑ a ∈ range 12, ∑ i ∈ range 10, |kq a i| * ∑ m ∈ range (kn * kn), |kc m (kw i)|
  refine (abs_sum_le_sum_abs _ _).trans (sum_le_sum fun a _=>(abs_sum_le_sum_abs _ _).trans (sum_le_sum fun i hi=>?_))
  --> a : ℕ;  x✝ : a ∈ range 12;  i : ℕ;  hi : i ∈ range 10
  --> ⊢ |kq a i * ker (kw i) (‖x - nP a‖ ^ 2)| ≤ |kq a i| * ∑ m ∈ range (kn * kn), |kc m (kw i)|
  grw [abs_mul,ker_bd h (h.1.2 i (mem_range.1 hi)).le]
lemma VS_i (h:R.Facts) {f:Space→ℝ} (hf:Integrable f) : Integrable fun x=>VS x*f x :=
  (VS_bd h).elim fun _ c=>hf.bdd_mul VS_m.aestronglyMeasurable (.of_forall c)
def HI {X:Type} [MeasureSpace X] (f:X→ℝ) (v:ℝ) := Integrable f ∧ ∫ x,f x=v
section
variable {X I:Type} [MeasureSpace X] {f g:X→ℝ} {a b:ℝ}
lemma HI.of (f:X→ℝ) (h:Integrable f:=by fun_prop) : HI f (∫ x,f x) := ⟨h,rfl⟩
lemma HI.add (h:HI f a) (k:HI g b) : HI (fun x=>f x+g x) (a+b) := ⟨h.1.add k.1,by rw [integral_add h.1 k.1,h.2,k.2]⟩
lemma HI.mul (h:HI f a) (c:ℝ) : HI (fun x=>c*f x) (c*a) := ⟨h.1.const_mul c,by rw [integral_const_mul,h.2]⟩
lemma HI.sum (s:Finset I) {f:I→X→ℝ} {a:I→ℝ} (h:∀ i∈s,HI (f i) (a i)) : HI (fun x=>∑ i∈s,f i x) (∑ i∈s,a i) := …  -- left out, as it's much like another proof
lemma HI.le (h:HI f a) (k:HI g b) (l:∀ᵐ x,f x ≤ g x) : a ≤ b := by rw [←h.2,←k.2]; exact integral_mono_ae h.1 k.1 l
lemma HI.ten {f g:Space→ℝ} (h:HI f a) (k:HI g b) : HI (fun x:Space×Space=>f x.1*g x.2) (a*b) := ⟨h.1.mul_prod k.1,by rw [←h.2,←k.2]; exact integral_prod_mul f g⟩
end
lemma two_body (h:R.Facts) (φ:Fin 18→Space→ℝ) (o:AreOrbitals φ) : 2*(∑ i,∫ x,VS x*φ i x^2)*18-324*kC-324*ke-18*0.85 ≤ ∑ i,∑ j,(2*CC (φ i*φ i) (φ j*φ j)-CC (φ i*φ j) (φ i*φ j)) := by
  have t (i) : Trial (φ i) := Test.trial ⟨(o.1 i).1,(o.1 i).2⟩
  have O (i j) : HI (fun x=>φ i x*φ j x) _ := ⟨by fun_prop,o.2 i j⟩
  --> O : ∀ (i j : Fin 18), HI (fun x => φ i x * φ j x) (if i = j then 1 else 0)
  let ρ (x) := ∑ i,φ i x*φ i x
  have r : HI ρ 18 := by simpa using HI.sum univ fun i _=>O i i
  have v : HI (fun x=>VS x*ρ x) (∑ i,∫ x,VS x*φ i x^2) := by
    simpa only [ρ,mul_sum,sq] using HI.sum univ fun i _=>HI.of _ (VS_i h (O i i).1)
  have g : HI (fun p:Space×Space=>(∑ i,φ i p.1*φ i p.2)^2) 18 := by
    convert HI.sum univ fun i _=>HI.sum univ fun j _=>(O i j).ten (O i j) using 1
    --> ⊢ (fun p => (∑ i, φ i p.1 * φ i p.2) ^ 2) = fun x => ∑ i, ∑ i_1, φ i x.1 * φ i_1 x.1 * (φ i x.2 * φ i_1 x.2)
    · simp only [sq,sum_mul_sum,mul_mul_mul_comm]
    --> ⊢ 18 = ∑ i, ∑ i_1, (if i = i_1 then 1 else 0) * if i = i_1 then 1 else 0
    · simp
  have c (i j k l) : HI (fun p:Space×Space=>φ i p.1*φ j p.1*(φ k p.2*φ l p.2)/‖p.1-p.2‖) (CC (φ i*φ j) (φ k*φ l)) := by
    have := Electrostatics.integrable (f:=fun x=>φ i x*φ j x) (g:=fun x=>φ k x*φ l x) (by fun_prop) (by fun_prop)
    --> this : Integrable (fun p => φ i p.1 * φ j p.1 * (φ k p.2 * φ l p.2) / ‖p.1 - p.2‖) volume
    exact ⟨this,integral_prod _ this⟩
  obtain ⟨C,hC⟩ : ∃ C,∀ x y,|KK x y| ≤ C := by
    obtain ⟨C,c⟩:=VS_bd h
    --> C : ℝ;  c : ∀ (x : Space), |VS x| ≤ C
    exact ⟨∑ m∈range (kn*kn),|kc m 0|+C+C+|kC|,fun x y=>by unfold KK; /-> x y : Space  ⊢ |ker 0 (‖x - y‖ ^ 2) - VS x - VS y + kC| ≤ ∑ m ∈ range (kn * kn), |kc m 0| + C + C + |kC| -/ grw [abs_add_le,abs_sub,abs_sub,c x,c y,ker_bd h le_rfl]⟩
  have m : Measurable fun p:Space×Space=>KK p.1 p.2 := by unfold KK; /-> ⊢ Measurable fun p => ker 0 (‖p.1 - p.2‖ ^ 2) - VS p.1 - VS p.2 + kC -/ fun_prop
  have ki := (r.ten r).1.bdd_mul m.aestronglyMeasurable (.of_forall fun p=>hC p.1 p.2)
  --> ki : Integrable (fun x => KK x.1 x.2 * (ρ x.1 * ρ x.2)) volume
  have kp : 0 ≤ ∫ p:Space×Space,KK p.1 p.2*(ρ p.1*ρ p.2) := by
    refine ((pk_KK h).integral_nonneg m hC r.1).trans_eq (Eq.trans ?_ (integral_prod _ ki).symm)
    --> ⊢ ∫ (y : Space), ρ y * ∫ (z : Space), KK y z * ρ z ∂volume ∂volume = ∫ (x : Space) (y : Space), KK (x, y).1 (x, y).2 * (ρ (x, y).1 * ρ (x, y).2)
    simp only [←integral_const_mul,mul_left_comm]
  have ne : ∀ᵐ p:Space×Space,p.2≠p.1 := (Measure.ae_prod_iff_ae_ae (measurableSet_eq_fun measurable_snd measurable_fst).compl).2 (.of_forall fun x=>volume.ae_ne x)
  have := ((((HI.of _ ki).add (v.ten r)).add (r.ten v)).add (HI.sum univ fun i _=>HI.sum univ fun j _=>c i j i j)).le ((((HI.sum univ fun i _=>HI.sum univ fun j _=>c i i j j).mul 2).add (g.mul 0.85)).add ((r.ten r).mul (kC+ke))) (by
    --> ⊢ ∀ᵐ (x : Space × Space), KK x.1 x.2 * (ρ x.1 * ρ x.2) + VS x.1 * ρ x.1 * ρ x.2 + ρ x.1 * (VS x.2 * ρ x.2) + ∑ i, ∑ i_1, φ i x.1 * φ i_1 x.1 * (φ i x.2 * φ i_1 x.2) / ‖x.1 - x.2‖ ≤ 2 * ∑ i, ∑ i_1, φ i x.1 * φ i x.1 * (φ i_1 x.2 * φ i_1 x.2) / ‖x.1 - x.2‖ + 0.85 * (∑ i, φ i x.1 * φ i x.2) ^ 2 + (kC + ke) * (ρ x.1 * ρ x.2)
    filter_upwards [ne] with ⟨x,y⟩ n
    --> x y : Space;  n : (x, y).2 ≠ (x, y).1  ⊢ (long)
    have a := radK h (norm_sub_pos_iff.2 n.symm)
    --> a : ker 0 (‖(x, y).1 - (x, y).2‖ ^ 2) ≤ ke + (1 / ‖(x, y).1 - (x, y).2‖ + min (1 / ‖(x, y).1 - (x, y).2‖) 0.85)
    --> ⊢ (long)
    have b : (∑ i,φ i x*φ i y)^2 ≤ ρ x*ρ y := by simpa only [ρ,sq] using sum_mul_sq_le_sq_mul_sq univ (φ · x) (φ · y)
    have c : ∑ i,∑ j,φ i x*φ j x*(φ i y*φ j y)=(∑ i,φ i x*φ i y)^2 := by simp only [sq,sum_mul_sum,mul_mul_mul_comm]
    have d : ∑ i,∑ j,φ i x*φ i x*(φ j y*φ j y)=ρ x*ρ y := by simp only [ρ,sum_mul_sum]
    simp only [←sum_div,c,d,KK] at a ⊢
    --> a : ker 0 (‖x - y‖ ^ 2) ≤ ke + (1 / ‖x - y‖ + min (1 / ‖x - y‖) 0.85)
    --> ⊢ (ker 0 (‖x - y‖ ^ 2) - VS x - VS y + kC) * (ρ x * ρ y) + VS x * ρ x * ρ y + ρ x * (VS y * ρ y) + (∑ i, φ i x * φ i y) ^ 2 / ‖x - y‖ ≤ 2 * (ρ x * ρ y / ‖x - y‖) + 0.85 * (∑ i, φ i x * φ i y) ^ 2 + (kC + ke) * (ρ x * ρ y)
    have e := sq_nonneg (∑ i,φ i x*φ i y)
    --> e : 0 ≤ (∑ i, φ i x * φ i y) ^ 2
    have p := mul_le_mul_of_nonneg_left a (e.trans b)
    --> p : ρ x * ρ y * ker 0 (‖x - y‖ ^ 2) ≤ ρ x * ρ y * (ke + (1 / ‖x - y‖ + min (1 / ‖x - y‖) 0.85))
    have q := mul_le_mul_of_nonneg_left b (sub_nonneg.2 (min_le_left (1/‖x-y‖) 0.85))
    --> q : (1 / ‖x - y‖ - min (1 / ‖x - y‖) 0.85) * (∑ i, φ i x * φ i y) ^ 2 ≤ (1 / ‖x - y‖ - min (1 / ‖x - y‖) 0.85) * (ρ x * ρ y)
    have s := mul_le_mul_of_nonneg_left (min_le_right (1/‖x-y‖) 0.85) e
    --> s : (∑ i, φ i x * φ i y) ^ 2 * min (1 / ‖x - y‖) 0.85 ≤ (∑ i, φ i x * φ i y) ^ 2 * 0.85
    linear_combination p+q+s)
  --> this : ((∫ (x : Space × Space), KK x.1 x.2 * (ρ x.1 * ρ x.2)) + (∑ i, ∫ (x : Space), VS x * φ i x ^ 2) * 18 + 18 * ∑ i, ∫ (x : Space), VS x * φ i x ^ 2) + ∑ i, ∑ i_1, CC (φ i * φ i_1) (φ i * φ i_1) ≤ 2 * ∑ i, ∑ i_1, CC (φ i * φ i) (φ i_1 * φ i_1) + 0.85 * 18 + (kC + ke) * (18 * 18)
  simp only [sum_sub_distrib,←mul_sum]; /-> ⊢ … ≤ 2 * ∑ i, ∑ i_1, CC (φ i * φ i) (φ i_1 * φ i_1) - ∑ x, ∑ x_1, CC (φ x * φ x_1) (φ x * φ x_1) -/ linarith
end
end

-- Module B
def B.Facts : Prop :=
  (((((Numerics.«gn») / (16 : ℕ)) * (16 : ℕ)) = (Numerics.«gn»)) ∧ (((2 : ℕ) ≤ (Numerics.«bn»)) ∧ (∀ «k» : ℕ, «k» < (Numerics.«gn») → ((0 : ℝ) < (Numerics.«ga» «k»))))) ∧
  (∀ «m» : ℕ, «m» < (2 : ℕ) → (((Numerics.«md» «m») = «m») ∧ ((∀ «d» : ℕ, «d» < (3 : ℕ) → (((Numerics.«bl» … (the rest restates the numerics in Lean)
section
open QM Numerics Finset Real
noncomputable section
set_option maxHeartbeats 1500000
def gP (k:ℕ) : Space := !₂[gx k,gy k,gz k]
lemma bern0 (s:ℝ) (l) (h:l<10) : ∑ j∈range 21,(s^j*(1-s)^(20-j)*(Nat.choose 20 j:ℝ))*((j.choose l:ℝ)/(Nat.choose 20 l:ℝ))=s^l := by
  have n : (Nat.choose 20 l:ℝ)≠0 := by exact_mod_cast (Nat.choose_pos (by omega)).ne'
  rw [show 21=l+(20-l+1) by omega,sum_range_add,sum_eq_zero (fun j hj=>by simp [Nat.choose_eq_zero_of_lt (mem_range.1 hj)]),zero_add]
  --> ⊢ ∑ x ∈ range (20 - l + 1), s ^ (l + x) * (1 - s) ^ (20 - (l + x)) * ↑(Nat.choose 20 (l + x)) * (↑((l + x).choose l) / ↑(Nat.choose 20 l)) = s ^ l
  trans s^l*(s+(1-s))^(20-l)
  swap; /-> ⊢ s ^ l * (s + (1 - s)) ^ (20 - l) = s ^ l -/ simp
  --> ⊢ … = s ^ l * (s + (1 - s)) ^ (20 - l)
  rw [add_pow,mul_sum]; refine sum_congr rfl fun j _=>?_
  --> j : ℕ;  x✝ : j ∈ range (20 - l + 1)
  --> ⊢ s ^ (l + j) * (1 - s) ^ (20 - (l + j)) * ↑(Nat.choose 20 (l + j)) * (↑((l + j).choose l) / ↑(Nat.choose 20 l)) = s ^ l * (s ^ j * (1 - s) ^ (20 - l - j) * ↑((20 - l).choose j))
  have := congrArg (Nat.cast:ℕ→ℝ) (Nat.choose_mul (n:=20) (Nat.le_add_right l j))
  --> this : ↑(Nat.choose 20 (l + j) * (l + j).choose l) = ↑(Nat.choose 20 l * (20 - l).choose (l + j - l))
  simp only [Nat.cast_mul,Nat.add_sub_cancel_left] at this
  --> this : ↑(Nat.choose 20 (l + j)) * ↑((l + j).choose l) = ↑(Nat.choose 20 l) * ↑((20 - l).choose j)
  rw [←mul_div_assoc,div_eq_iff n,Nat.sub_add_eq]
  --> ⊢ s ^ (l + j) * (1 - s) ^ (20 - l - j) * ↑(Nat.choose 20 (l + j)) * ↑((l + j).choose l) = … * ↑(Nat.choose 20 l)
  linear_combination s^(l+j)*(1-s)^(20-l-j)*this
lemma bern {t e:ℝ} (ht:|t| ≤ 1) {c:ℕ→ℝ} (h:∀ j<21,e ≤ ∑ i∈range 10,bm j i*c i) : e ≤ ∑ i∈range 10,t^i*c i := by
  obtain ⟨s,rfl⟩ : ∃s,t=2*s+ -1 := ⟨(t+1)/2,by ring⟩
  --> ⊢ e ≤ ∑ i ∈ range 10, (2 * s + -1) ^ i * c i
  rw [abs_le] at ht
  --> ht : -1 ≤ 2 * s + -1 ∧ 2 * s + -1 ≤ 1
  have a:0 ≤ s := by linarith
  have b:0 ≤ 1-s := by linarith
  let w (j:ℕ) := s^j*(1-s)^(20-j)*(Nat.choose 20 j:ℝ)
  have o : ∑ j∈range 21,w j=1 := by simpa using bern0 s 0 (by omega)
  calc e=∑ j∈range 21,w j*e := by rw [←sum_mul,o,one_mul]
    _ ≤ ∑ j∈range 21,w j*∑ i∈range 10,bm j i*c i := sum_le_sum fun j hj=>mul_le_mul_of_nonneg_left (h j (mem_range.1 hj)) (by positivity)
    _=_ := by
      simp only [mul_sum,←mul_assoc]; rw [sum_comm]; refine sum_congr rfl fun i hi=>?_
      --> i : ℕ;  hi : i ∈ range 10  ⊢ ∑ x ∈ range 21, w x * bm x i * c i = (2 * s + -1) ^ i * c i
      rw [←sum_mul]; congr 1
      --> ⊢ ∑ i_1 ∈ range 21, w i_1 * bm i_1 i = (2 * s + -1) ^ i
      simp only [bm,mul_sum]; rw [sum_comm,add_pow,sum_subset (range_mono (show i+1 ≤ 10 from mem_range.1 hi))]
      --> ⊢ ∑ y ∈ range 10, ∑ x ∈ range 21, w x * (↑(i.choose y) * ↑(2 ^ y) * (-1) ^ (i - y) * (↑(x.choose y) / ↑(Nat.choose 20 y))) = ∑ x ∈ range 10, (2 * s) ^ x * (-1) ^ (i - x) * ↑(i.choose x)
      · refine sum_congr rfl fun l hl=>?_
        --> l : ℕ;  hl : l ∈ range 10
        --> ⊢ ∑ x ∈ range 21, w x * (↑(i.choose l) * ↑(2 ^ l) * (-1) ^ (i - l) * (↑(x.choose l) / ↑(Nat.choose 20 l))) = (2 * s) ^ l * (-1) ^ (i - l) * ↑(i.choose l)
        simp only [mul_left_comm (w _),←mul_sum]; rw [bern0 s l (mem_range.1 hl)]; push_cast; /-> ⊢ ↑(i.choose l) * 2 ^ l * (-1) ^ (i - l) * s ^ l = (2 * s) ^ l * (-1) ^ (i - l) * ↑(i.choose l) -/ ring
      --> ⊢ ∀ x ∈ range 10, x ∉ range (i + 1) → (2 * s) ^ x * (-1) ^ (i - x) * ↑(i.choose x) = 0
      · intro l _ hl; /-> l : ℕ;  a✝ : l ∈ range 10;  hl : l ∉ range (i + 1)  ⊢ (2 * s) ^ l * (-1) ^ (i - l) * ↑(i.choose l) = 0 -/ simp [Nat.choose_eq_zero_of_lt (show i<l by simpa using hl)]
lemma swp (a b:ℕ→ℝ) (c:ℕ→ℕ→ℝ) : ∑ i∈range 10,a i*∑ j∈range 10,b j*c j i=∑ j∈range 10,b j*∑ i∈range 10,a i*c j i := by
  simp only [mul_sum]; rw [sum_comm]; /-> ⊢ ∑ y ∈ range 10, ∑ x ∈ range 10, a x * (b y * c y x) = ∑ x ∈ range 10, ∑ i ∈ range 10, b x * (a i * c x i) -/ simp only [mul_left_comm]
lemma bern3 {x y z e:ℝ} (hx:|x| ≤ 1) (hy:|y| ≤ 1) (hz:|z| ≤ 1) {P:ℕ→ℕ→ℕ→ℝ}
    (h:∀ u<21,∀ v<21,∀ w<21,e ≤ ∑ l∈range 10,bm w l*∑ j∈range 10,bm v j*∑ i∈range 10,bm u i*P i j l) :
    e ≤ ∑ i∈range 10,x^i*∑ j∈range 10,y^j*∑ l∈range 10,z^l*P i j l := by
  refine bern hx fun u hu=>?_
  --> u : ℕ;  hu : u < 21
  --> ⊢ e ≤ ∑ i ∈ range 10, bm u i * ∑ j ∈ range 10, y ^ j * ∑ l ∈ range 10, z ^ l * P i j l
  rw [swp]; refine bern hy fun v hv=>?_
  --> v : ℕ;  hv : v < 21
  --> ⊢ e ≤ ∑ i ∈ range 10, bm v i * ∑ i_1 ∈ range 10, bm u i_1 * ∑ l ∈ range 10, z ^ l * P i_1 i l
  simp only [swp (bm u)]; rw [swp]; /-> ⊢ e ≤ ∑ j ∈ range 10, z ^ j * ∑ i ∈ range 10, bm v i * ∑ i_1 ∈ range 10, bm u i_1 * P i_1 i j -/ exact bern hz (h u hu v hv)
lemma pe_le (p q:ℝ) {t:ℝ} (h:|t| ≤ 1) : |exp (p*t)*exp (q*t^2)-∑ i∈range 20,t^i*pc p q i| ≤ pe |p| |q| := by
  have a:|p*t| ≤ |p| := by grw [abs_mul,h,mul_one]
  have b:|q*t^2| ≤ |q| := by grw [abs_mul,abs_pow,h]; /-> ⊢ |q| * 1 ^ 2 ≤ |q| -/ simp
  have : exp (p*t)*exp (q*t^2)-∑ i∈range 20,t^i*pc p q i=∑ j∈range 10,(q*t^2)^j/(j.factorial:ℝ)*rem (20-2*j) (p*t)+exp (p*t)*rem 10 (q*t^2) := by
    norm_num [sum_range_succ,pc,rem,Nat.factorial]; ring
  rw [this,show pe |p| |q|=∑ j∈range 10,|q|^j/(j.factorial:ℝ)*rem (20-2*j) |p|+exp |p| *rem 10 |q| from rfl]; grw [abs_add_le,abs_sum_le_sum_abs]
  --> ⊢ ∑ i ∈ range 10, |(q * t ^ 2) ^ i / ↑i.factorial * rem (20 - 2 * i) (p * t)| + |rexp (p * t) * rem 10 (q * t ^ 2)| ≤ ∑ j ∈ range 10, |q| ^ j / ↑j.factorial * rem (20 - 2 * j) |p| + rexp |p| * rem 10 |q|
  refine add_le_add (sum_le_sum fun j _=>?_) ?_
  --> j : ℕ;  x✝ : j ∈ range 10
  --> ⊢ |(q * t ^ 2) ^ j / ↑j.factorial * rem (20 - 2 * j) (p * t)| ≤ |q| ^ j / ↑j.factorial * rem (20 - 2 * j) |p|
  · rw [abs_mul,abs_div,abs_pow,Nat.abs_cast]; gcongr; /-> ⊢ |rem (20 - 2 * j) (p * t)| ≤ rem (20 - 2 * j) |p| -/ exact rem_le _ a
  --> ⊢ |rexp (p * t) * rem 10 (q * t ^ 2)| ≤ rexp |p| * rem 10 |q|
  · rw [abs_mul,abs_exp]; gcongr; exact (le_abs_self _).trans a; /-> ⊢ |rem 10 (q * t ^ 2)| ≤ rem 10 |q| -/ exact rem_le _ b
lemma ge0_le (a d h:ℝ) {t:ℝ} (ht:|t| ≤ 1) : |exp (-a*(d+h*t)^2)-∑ i∈range 20,t^i*g0 a d h i| ≤ ge0 a d h := by
  unfold ge0; grw [←pe_le _ _ ht]
  --> ⊢ … ≤ rexp (-a * d ^ 2) * |rexp (-2 * a * d * h * t) * rexp (-a * h ^ 2 * t ^ 2) - ∑ i ∈ range 20, t ^ i * pc (-2 * a * d * h) (-a * h ^ 2) i|
  rw [←abs_exp (-a*d^2),←abs_mul,mul_sub,←exp_add,←exp_add,mul_sum]
  --> ⊢ … ≤ |rexp (-a * d ^ 2 + (-2 * a * d * h * t + -a * h ^ 2 * t ^ 2)) - ∑ i ∈ range 20, rexp (-a * d ^ 2) * (t ^ i * pc (-2 * a * d * h) (-a * h ^ 2) i)|
  apply le_of_eq; congr 2
  --> ⊢ rexp (-a * (d + h * t) ^ 2) = rexp (-a * d ^ 2 + (-2 * a * d * h * t + -a * h ^ 2 * t ^ 2))
  · congr 1; /-> ⊢ -a * (d + h * t) ^ 2 = -a * d ^ 2 + (-2 * a * d * h * t + -a * h ^ 2 * t ^ 2) -/ ring
  --> ⊢ ∑ i ∈ range 20, t ^ i * g0 a d h i = …
  · simp only [g0,mul_left_comm]
lemma cheb {t:ℝ} (h:|t| ≤ 1) (j) (hj:j<10) : |t^(10+j)-∑ i∈range 10,t^i*cE j i| ≤ cH j := by
  obtain ⟨f,e0,e1,r,b⟩ : ∃ f:ℕ→ℝ,f 0=1 ∧ f 1=t ∧ (∀ n,f (n+2)=2*t*f (n+1)-f n) ∧ ∀ n,|f n| ≤ 1 := by
    have c := cos_arccos (abs_le.1 h).1 (abs_le.1 h).2
    --> c : cos (arccos t) = t
    generalize arccos t=a at c
    --> a : ℝ;  c : cos a = t
    refine ⟨fun n=>cos (n*a),by simp,by simp [c],fun n=>?_,fun _=>abs_cos_le_one _⟩
    --> n : ℕ
    --> ⊢ (fun n => cos (↑n * a)) (n + 2) = 2 * t * (fun n => cos (↑n * a)) (n + 1) - (fun n => cos (↑n * a)) n
    push_cast
    --> ⊢ cos ((↑n + 2) * a) = 2 * t * cos ((↑n + 1) * a) - cos (↑n * a)
    rw [show (n+2)*a=(n+1)*a+a by ring,show n*a=(n+1)*a-a by ring,cos_add,cos_sub,c]; /-> ⊢ cos ((↑n + 1) * a) * t - sin ((↑n + 1) * a) * sin a = 2 * t * cos ((↑n + 1) * a) - (cos ((↑n + 1) * a) * t + sin ((↑n + 1) * a) * sin a) -/ ring
  have e2 : f 2=2*t^2 - 1 := by rw [r 0,e1,e0] <;> ring
  have e3 : f 3=4*t^3 - 3*t := by rw [r 1,e2,e1] <;> ring
  have e4 : f 4=8*t^4 - 8*t^2 + 1 := by rw [r 2,e3,e2] <;> ring
  have e5 : f 5=16*t^5 - 20*t^3 + 5*t := by rw [r 3,e4,e3] <;> ring
  have e6 : f 6=32*t^6 - 48*t^4 + 18*t^2 - 1 := by rw [r 4,e5,e4] <;> ring
  have e7 : f 7=64*t^7 - 112*t^5 + 56*t^3 - 7*t := by rw [r 5,e6,e5] <;> ring
  have e8 : f 8=128*t^8 - 256*t^6 + 160*t^4 - 32*t^2 + 1 := by rw [r 6,e7,e6] <;> ring
  have e9 : f 9=256*t^9 - 576*t^7 + 432*t^5 - 120*t^3 + 9*t := by rw [r 7,e8,e7] <;> ring
  have e10 : f 10=512*t^10 - 1280*t^8 + 1120*t^6 - 400*t^4 + 50*t^2 - 1 := by rw [r 8,e9,e8] <;> ring
  have e11 : f 11=1024*t^11 - 2816*t^9 + 2816*t^7 - 1232*t^5 + 220*t^3 - 11*t := by rw [r 9,e10,e9] <;> ring
  have e12 : f 12=2048*t^12 - 6144*t^10 + 6912*t^8 - 3584*t^6 + 840*t^4 - 72*t^2 + 1 := by rw [r 10,e11,e10] <;> ring
  have e13 : f 13=4096*t^13 - 13312*t^11 + 16640*t^9 - 9984*t^7 + 2912*t^5 - 364*t^3 + 13*t := by rw [r 11,e12,e11] <;> ring
  have e14 : f 14=8192*t^14 - 28672*t^12 + 39424*t^10 - 26880*t^8 + 9408*t^6 - 1568*t^4 + 98*t^2 - 1 := by rw [r 12,e13,e12] <;> ring
  have e15 : f 15=16384*t^15 - 61440*t^13 + 92160*t^11 - 70400*t^9 + 28800*t^7 - 6048*t^5 + 560*t^3 - 15*t := by rw [r 13,e14,e13] <;> ring
  have e16 : f 16=32768*t^16 - 131072*t^14 + 212992*t^12 - 180224*t^10 + 84480*t^8 - 21504*t^6 + 2688*t^4 - 128*t^2 + 1 := by rw [r 14,e15,e14] <;> ring
  have e17 : f 17=65536*t^17 - 278528*t^15 + 487424*t^13 - 452608*t^11 + 239360*t^9 - 71808*t^7 + 11424*t^5 - 816*t^3 + 17*t := by rw [r 15,e16,e15] <;> ring
  have e18 : f 18=131072*t^18 - 589824*t^16 + 1105920*t^14 - 1118208*t^12 + 658944*t^10 - 228096*t^8 + 44352*t^6 - 4320*t^4 + 162*t^2 - 1 := by rw [r 16,e17,e16] <;> ring
  have e19 : f 19=262144*t^19 - 1245184*t^17 + 2490368*t^15 - 2723840*t^13 + 1770496*t^11 - 695552*t^9 + 160512*t^7 - 20064*t^5 + 1140*t^3 - 19*t := by rw [r 17,e18,e17] <;> ring
  obtain ⟨l10,u10⟩ := abs_le.1 (b 10)
  --> l10 : -1 ≤ f 10;  u10 : f 10 ≤ 1
  obtain ⟨l11,u11⟩ := abs_le.1 (b 11)
  --> l11 : -1 ≤ f 11;  u11 : f 11 ≤ 1
  obtain ⟨l12,u12⟩ := abs_le.1 (b 12)
  --> l12 : -1 ≤ f 12;  u12 : f 12 ≤ 1
  obtain ⟨l13,u13⟩ := abs_le.1 (b 13)
  --> l13 : -1 ≤ f 13;  u13 : f 13 ≤ 1
  obtain ⟨l14,u14⟩ := abs_le.1 (b 14)
  --> l14 : -1 ≤ f 14;  u14 : f 14 ≤ 1
  obtain ⟨l15,u15⟩ := abs_le.1 (b 15)
  --> l15 : -1 ≤ f 15;  u15 : f 15 ≤ 1
  obtain ⟨l16,u16⟩ := abs_le.1 (b 16)
  --> l16 : -1 ≤ f 16;  u16 : f 16 ≤ 1
  obtain ⟨l17,u17⟩ := abs_le.1 (b 17)
  --> l17 : -1 ≤ f 17;  u17 : f 17 ≤ 1
  obtain ⟨l18,u18⟩ := abs_le.1 (b 18)
  --> l18 : -1 ≤ f 18;  u18 : f 18 ≤ 1
  obtain ⟨l19,u19⟩ := abs_le.1 (b 19)
  --> l19 : -1 ≤ f 19;  u19 : f 19 ≤ 1
  interval_cases j <;> rw [abs_le] <;> norm_num [sum_range_succ,cE,cH] <;> constructor <;> linarith
lemma ger_le (a d h:ℝ) {t:ℝ} (ht:|t| ≤ 1) : |exp (-a*(d+h*t)^2)-∑ i∈range 10,t^i*gc a d h i| ≤ ger a d h := by
  have b : |∑ j∈range 10,(t^(10+j)-∑ i∈range 10,t^i*cE j i)*g0 a d h (10+j)| ≤ ∑ j∈range 10,cH j*|g0 a d h (10+j)| := (abs_sum_le_sum_abs _ _).trans (sum_le_sum fun j hj=>by grw [abs_mul,cheb ht j (mem_range.1 hj)])
  refine le_trans (le_of_eq (congrArg abs ?_)) ((abs_add_le _ _).trans (add_le_add (ge0_le a d h ht) b))
  --> ⊢ … = rexp (-a * (d + h * t) ^ 2) - ∑ i ∈ range 20, t ^ i * g0 a d h i + ∑ j ∈ range 10, (t ^ (10 + j) - ∑ i ∈ range 10, t ^ i * cE j i) * g0 a d h (10 + j)
  simp only [gc,sum_range_succ,sum_range_zero,Nat.reduceAdd]; ring
lemma mulerr {f g p q m n e d:ℝ} (a:|f| ≤ m) (b:|g| ≤ n) (c:|f-p| ≤ e) (h:|g-q| ≤ d) : |f*g-p*q| ≤ (m+e)*(n+d)-m*n := by
  have := (abs_nonneg _).trans a
  --> this : 0 ≤ m
  have := (abs_nonneg _).trans c
  --> this : 0 ≤ e
  rw [show f*g-p*q=f*(g-q)+(f-p)*g+ -((f-p)*(g-q)) by ring]
  --> ⊢ |f * (g - q) + (f - p) * g + -((f - p) * (g - q))| ≤ (m + e) * (n + d) - m * n
  grw [abs_add_three,abs_neg,abs_mul,abs_mul,abs_mul,a,c,b,h]; /-> ⊢ m * d + e * n + e * d ≤ (m + e) * (n + d) - m * n -/ linarith
lemma term_le (b k) (x:Space) (t:ℕ→ℝ) (ht:∀ d<3,|t d| ≤ 1) (hh:∀ d<3,0<hw b d) (hx:∀ d:Fin 3,x d=mid b d+hw b d*t d) :
    |gau (ga k) (gP k) x| ≤ big b k ∧ |gau (ga k) (gP k) x-∏ d∈range 3,∑ i∈range 10,t d^i*gc (ga k) (off b k d) (hw b d) i| ≤ ∏ d∈range 3,(gmax (ga k) (off b k d) (hw b d)+ger (ga k) (off b k d) (hw b d))-big b k ∨ ga k ≤ 0 := by
  refine or_iff_not_imp_right.2 fun ha=>?_
  --> ha : ¬ga k ≤ 0
  --> ⊢ |gau (ga k) (gP k) x| ≤ big b k ∧ |gau (ga k) (gP k) x - ∏ d ∈ range 3, ∑ i ∈ range 10, t d ^ i * gc (ga k) (off b k d) (hw b d) i| ≤ ∏ d ∈ range 3, (gmax (ga k) (off b k d) (hw b d) + ger (ga k) (off b k d) (hw b d)) - big b k
  have ha := not_le.1 ha
  --> ha : 0 < ga k
  let f (d) := exp (-ga k*(off b k d+hw b d*t d)^2)
  have m (d) (hd:d<3) : |f d| ≤ gmax (ga k) (off b k d) (hw b d) := by
    simp only [f,gmax,abs_exp,exp_le_exp,neg_mul,neg_le_neg_iff]
    --> ⊢ ga k * max 0 (|off b k d| - hw b d) ^ 2 ≤ ga k * (off b k d + hw b d * t d) ^ 2
    rw [←sq_abs (_+_)]; gcongr
    --> ⊢ max 0 (|off b k d| - hw b d) ≤ |off b k d + hw b d * t d|
    refine max_le (abs_nonneg _) ?_
    --> ⊢ |off b k d| - hw b d ≤ |off b k d + hw b d * t d|
    have := abs_sub (off b k d+hw b d*t d) (hw b d*t d)
    --> this : |off b k d + hw b d * t d - hw b d * t d| ≤ |off b k d + hw b d * t d| + |hw b d * t d|
    rw [add_sub_cancel_right,abs_mul,abs_of_pos (hh d hd)] at this
    --> this : |off b k d| ≤ |off b k d + hw b d * t d| + hw b d * |t d|
    nlinarith [ht d hd,hh d hd]
  have e (d) (hd:d<3) := ger_le (ga k) (off b k d) (hw b d) (ht d hd)
  --> e : ∀ d < 3, |rexp (-ga k * (off b k d + hw b d * t d) ^ 2) - ∑ i ∈ range 10, t d ^ i * gc (ga k) (off b k d) (hw b d) i| ≤ ger (ga k) (off b k d) (hw b d)
  have g : gau (ga k) (gP k) x=f 0*f 1*f 2 := by
    simp [gau,f,←exp_add,nsq,sqd,hx,off,gP]; /-> ⊢ -(ga k * ((mid b 0 + hw b 0 * t 0 - gx k) * (mid b 0 + hw b 0 * t 0 - gx k) + (mid b 1 + hw b 1 * t 1 - gy k) * (mid b 1 + hw b 1 * t 1 - gy k) + (mid b 2 + hw b 2 * t 2 - gz k) * (mid b 2 + hw b 2 * t 2 - gz k))) = -(ga k * (mid b 0 - gx k + hw b 0 * t 0) ^ 2) + -(ga k * (mid b 1 - gy k + hw b 1 * t 1) ^ 2) + -(ga k * (mid b 2 - gz k + hw b 2 * t 2) ^ 2) -/ ring
  have B : big b k=∏ d∈range 3,gmax (ga k) (off b k d) (hw b d) := by simp only [big,gmax,mul_sum,exp_sum]
  have mm {a b c d:ℝ} (h:|a| ≤ c) (k:|b| ≤ d) : |a*b| ≤ c*d := by rw [abs_mul]; /-> ⊢ |a| * |b| ≤ c * d -/ exact mul_le_mul h k (abs_nonneg _) ((abs_nonneg _).trans h)
  simp only [g,B,prod_range_succ,prod_range_zero,one_mul]
  have m0:=m 0 (by omega); have m1:=m 1 (by omega); have m2:=m 2 (by omega)
  --> m0 : |f 0| ≤ gmax (ga k) (off b k 0) (hw b 0);  m1 : |f 1| ≤ gmax (ga k) (off b k 1) (hw b 1)
  --> m2 : |f 2| ≤ gmax (ga k) (off b k 2) (hw b 2)  ⊢ (long)
  exact ⟨mm (mm m0 m1) m2,(mulerr (mm m0 m1) m2 (mulerr m0 m1 (e 0 (by omega)) (e 1 (by omega))) (e 2 (by omega))).trans_eq (by ring)⟩
lemma chunk (N:ℕ→ℕ) (f:ℕ→ℝ) (n) : (∑ g∈range n,if 0<∑ k∈range 16,N (16*g+k) then ∑ k∈range 16,(if N (16*g+k)=1 then f (16*g+k) else 0) else 0)=∑ k∈range (n*16),if N k=1 then f k else 0 := by
  induction n with
  --> ⊢ (∑ g ∈ range 0, …) = ∑ k ∈ range (0 * 16), if N k = 1 then f k else 0
  | zero => simp
  | succ n ih =>
    --> ih : (∑ g ∈ range n, if 0 < ∑ k ∈ range 16, N (16 * g + k) then ∑ k ∈ range 16, if N (16 * g + k) = 1 then f (16 * g + k) else 0 else 0) = ∑ k ∈ range (n * 16), if N k = 1 then f k else 0
    --> ⊢ (∑ g ∈ range (n + 1), …) = ∑ k ∈ range ((n + 1) * 16), if N k = 1 then f k else 0
    rw [sum_range_succ,ih,Nat.succ_mul n,sum_range_add _ (n*16),mul_comm n,add_right_inj]
    --> ⊢ (if 0 < ∑ k ∈ range 16, N (16 * n + k) then ∑ k ∈ range 16, if N (16 * n + k) = 1 then f (16 * n + k) else 0 else 0) = ∑ x ∈ range 16, if N (16 * n + x) = 1 then f (16 * n + x) else 0
    by_cases h:0<∑ k∈range 16,N (16*n+k)
    --> h : 0 < ∑ k ∈ range 16, N (16 * n + k)
    · rw [if_pos h]
    --> h : ¬0 < ∑ k ∈ range 16, N (16 * n + k)
    rw [if_neg h]
    --> ⊢ 0 = ∑ x ∈ range 16, if N (16 * n + x) = 1 then f (16 * n + x) else 0
    have z := Nat.eq_zero_of_not_pos h
    --> z : ∑ k ∈ range 16, N (16 * n + k) = 0
    rw [Finset.sum_eq_zero_iff] at z
    --> z : ∀ i ∈ range 16, N (16 * n + i) = 0
    symm; apply Finset.sum_eq_zero; intro k hk; rw [z k hk]; /-> k : ℕ;  hk : k ∈ range 16  ⊢ (if 0 = 1 then f (16 * n + k) else 0) = 0 -/ rfl
def FF (m:ℕ) (x:Space) := cst m+∑ k∈range gn,cf m k*gau (ga k) (gP k) x
lemma leaf_ok (hn:gn/16*16=gn) (ha:∀ k<gn,0<ga k) (b) (hh:∀ d<3,0<hw b d) (h:0<leaf b) (x:Space) (hx:∀ d:Fin 3,bl b d ≤ x d ∧ x d ≤ bu b d) : 0 ≤ FF (md b) x := by
  obtain ⟨t,ht,tx⟩ : ∃ t:ℕ→ℝ,(∀ d<3,|t d| ≤ 1) ∧ ∀ d:Fin 3,x d=mid b d+hw b d*t d := by
    refine ⟨fun d=>if h:d<3 then (x ⟨d,h⟩-mid b d)/hw b d else 0,fun d hd=>?_,fun d=>?_⟩
    --> d : ℕ;  hd : d < 3  ⊢ |(fun d => if h : d < 3 then (x.ofLp ⟨d, h⟩ - mid b d) / hw b d else 0) d| ≤ 1
    · simp only [dif_pos hd]; rw [abs_div,abs_of_pos (hh d hd),div_le_one (hh d hd),abs_le]
      --> ⊢ -hw b d ≤ x.ofLp ⟨d, ⋯⟩ - mid b d ∧ x.ofLp ⟨d, ⋯⟩ - mid b d ≤ hw b d
      have := hx ⟨d,hd⟩; simp only [mid,hw] at *; /-> hh : ∀ d < 3, 0 < (bu b d - bl b d) / 2;  this : bl b d ≤ x.ofLp ⟨d, hd⟩ ∧ x.ofLp ⟨d, hd⟩ ≤ bu b d  ⊢ -((bu b d - bl b d) / 2) ≤ x.ofLp ⟨d, ⋯⟩ - (bl b d + bu b d) / 2 ∧ x.ofLp ⟨d, ⋯⟩ - (bl b d + bu b d) / 2 ≤ (bu b d - bl b d) / 2 -/ constructor <;> linarith
    --> d : Fin 3
    --> ⊢ x.ofLp d = mid b ↑d + hw b ↑d * (fun d => if h : d < 3 then (x.ofLp ⟨d, h⟩ - mid b d) / hw b d else 0) ↑d
    · have := hh d d.2; simp only [dif_pos d.2,Fin.eta]; field_simp; /-> this : 0 < hw b ↑d  ⊢ x.ofLp d = mid b ↑d + (x.ofLp d - mid b ↑d) -/ ring
  unfold leaf at h
  extract_lets M N nm CN ID EX PP QQ C0 C1 C NN P err P1 P2 at h
  --> M : ℕ → ℝ;  N : ℕ → ℕ;  nm : ℕ;  CN ID : ℕ → ℕ;  EX PP QQ C0 C1 C NN P : ℕ → ℕ → ℕ → ℝ;  err : ℝ
  --> P1 P2 : ℕ → ℕ → ℕ → ℝ
  --> h : 0 < ↑(if (∀ r < nm, ID r < gn ∧ N (ID r) = 1 ∧ CN (ID r) = r) ∧ (∀ k < gn, ¬N k = 1 ∨ CN k < nm ∧ ID (CN k) = k) ∧ ∀ u < 21, ∀ v < 21, ∀ w < 21, err ≤ ∑ l ∈ range 10, bm w l * P2 u v l then 1 else 0)
  split_ifs at h with H
  swap; /-> H : ¬((∀ r < nm, ID r < gn ∧ N (ID r) = 1 ∧ CN (ID r) = r) ∧ (∀ k < gn, ¬N k = 1 ∨ CN k < nm ∧ ID (CN k) = k) ∧ ∀ u < 21, ∀ v < 21, ∀ w < 21, err ≤ ∑ l ∈ range 10, bm w l * P2 u v l);  h : 0 < ↑0 -/ simp at h
  --> H : (∀ r < nm, ID r < gn ∧ N (ID r) = 1 ∧ CN (ID r) = r) ∧ (∀ k < gn, ¬N k = 1 ∨ CN k < nm ∧ ID (CN k) = k) ∧ ∀ u < 21, ∀ v < 21, ∀ w < 21, err ≤ ∑ l ∈ range 10, bm w l * P2 u v l
  --> h : 0 < ↑1
  obtain ⟨H1,H2,H⟩ := H
  --> H1 : ∀ r < nm, ID r < gn ∧ N (ID r) = 1 ∧ CN (ID r) = r
  --> H2 : ∀ k < gn, ¬N k = 1 ∨ CN k < nm ∧ ID (CN k) = k
  --> H : ∀ u < 21, ∀ v < 21, ∀ w < 21, err ≤ ∑ l ∈ range 10, bm w l * P2 u v l
  have B := bern3 (P:=P) (e:=err) (ht 0 (by omega)) (ht 1 (by omega)) (ht 2 (by omega)) H
  --> B : err ≤ ∑ i ∈ range 10, t 0 ^ i * ∑ j ∈ range 10, t 1 ^ j * ∑ l ∈ range 10, t 2 ^ l * P i j l
  have p (i j l) : P i j l=∑ k∈range gn,if N k=1 then C 0 i (CN k)*C 1 j (CN k)*C 2 l (CN k) else 0 := by
    rw [←sum_filter]
    --> ⊢ P i j l = ∑ a ∈ range gn with N a = 1, C 0 i (CN a) * C 1 j (CN a) * C 2 l (CN a)
    refine sum_nbij' ID CN ?_ ?_ ?_ ?_ ?_ <;> simp only [mem_filter,mem_range]
    --> ⊢ ∀ a < nm, ID a < gn ∧ N (ID a) = 1
    · exact fun r h=>⟨(H1 r h).1,(H1 r h).2.1⟩
    --> ⊢ ∀ (a : ℕ), a < gn ∧ N a = 1 → CN a < nm
    · exact fun k h=>((H2 k h.1).neg_resolve_left h.2).1
    --> ⊢ ∀ a < nm, CN (ID a) = a
    · exact fun r h=>(H1 r h).2.2
    --> ⊢ ∀ (a : ℕ), a < gn ∧ N a = 1 → ID (CN a) = a
    · exact fun k h=>((H2 k h.1).neg_resolve_left h.2).2
    --> ⊢ ∀ a < nm, NN i j a * C 2 l a = C 0 i (CN (ID a)) * C 1 j (CN (ID a)) * C 2 l (CN (ID a))
    · intro r h; /-> r : ℕ;  h : r < nm  ⊢ NN i j r * C 2 l r = C 0 i (CN (ID r)) * C 1 j (CN (ID r)) * C 2 l (CN (ID r)) -/ rw [(H1 r h).2.2]
  simp only [p,mul_sum,sum_comm (s:=range 10) (t:=range gn)] at B
  --> B : err ≤ ∑ y ∈ range gn, ∑ x ∈ range 10, ∑ x_1 ∈ range 10, ∑ i ∈ range 10, t 0 ^ x * (t 1 ^ x_1 * (t 2 ^ i * if N y = 1 then C 0 x (CN y) * C 1 x_1 (CN y) * C 2 i (CN y) else 0))
  simp only [err] at B
  --> B : (∑ k ∈ range gn, |cf (md b) k| * if N k = 1 then ∏ d ∈ range 3, (gmax (ga k) (off b k d) (hw b d) + (ge0 (ga k) (off b k d) (hw b d) + ∑ j ∈ range 10, cH j * |C1 (CN k) d j|)) - M k else M k) - cst (md b) ≤ …
  rw [sub_le_comm,←sum_sub_distrib] at B
  --> B : ∑ x ∈ range gn, ((|cf (md b) x| * if N x = 1 then ∏ d ∈ range 3, (gmax (ga x) (off b x d) (hw b d) + (ge0 (ga x) (off b x d) (hw b d) + ∑ j ∈ range 10, cH j * |C1 (CN x) d j|)) - M x else M x) - ∑ x_1 ∈ range 10, ∑ x_2 ∈ range 10, ∑ i ∈ range 10, t 0 ^ x_1 * (t 1 ^ x_2 * (t 2 ^ i * if N x = 1 then C 0 x_1 (CN x) * C 1 x_2 (CN x) * C 2 i (CN x) else 0))) ≤ cst (md b)
  unfold FF; grw [←B]; rw [←sum_add_distrib]
  refine sum_nonneg fun k hk=>?_
  --> k : ℕ;  hk : k ∈ range gn
  --> ⊢ 0 ≤ (|cf (md b) k| * if N k = 1 then ∏ d ∈ range 3, (gmax (ga k) (off b k d) (hw b d) + (ge0 (ga k) (off b k d) (hw b d) + ∑ j ∈ range 10, cH j * |C1 (CN k) d j|)) - M k else M k) - ∑ x ∈ range 10, ∑ x_1 ∈ range 10, ∑ i ∈ range 10, t 0 ^ x * (t 1 ^ x_1 * (t 2 ^ i * if N k = 1 then C 0 x (CN k) * C 1 x_1 (CN k) * C 2 i (CN k) else 0)) + cf (md b) k * gau (ga k) (gP k) x
  obtain ⟨u,v⟩ := (term_le b k x t ht hh tx).resolve_right (ha k (mem_range.1 hk)).not_ge
  --> u : |gau (ga k) (gP k) x| ≤ big b k
  --> v : |gau (ga k) (gP k) x - ∏ d ∈ range 3, ∑ i ∈ range 10, t d ^ i * gc (ga k) (off b k d) (hw b d) i| ≤ ∏ d ∈ range 3, (gmax (ga k) (off b k d) (hw b d) + ger (ga k) (off b k d) (hw b d)) - big b k
  have z {y e:ℝ} (h:|y| ≤ e) : -(cf (md b) k*y) ≤ |cf (md b) k| *e := by grw [←h,←abs_mul]; /-> ⊢ -(cf (md b) k * y) ≤ |cf (md b) k * y| -/ exact neg_le_abs _
  by_cases n:N k=1
  --> n : N k = 1
  · have v := z v
    --> v : -(cf (md b) k * (gau (ga k) (gP k) x - …)) ≤ |cf (md b) k| * (… - big b k)
    have ik := ((H2 k (mem_range.1 hk)).neg_resolve_left n).2
    --> ik : ID (CN k) = k
    have c0 (d i) : C0 (CN k) d i=g0 (ga k) (off b k d) (hw b d) i := by simp [C0,EX,PP,QQ,ik,g0,pc]
    simp only [ger] at v
    --> v : … ≤ |cf (md b) k| * (∏ d ∈ range 3, (gmax (ga k) (off b k d) (hw b d) + (ge0 (ga k) (off b k d) (hw b d) + ∑ j ∈ range 10, cH j * |g0 (ga k) (off b k d) (hw b d) (10 + j)|)) - big b k)
    have : ∑ i∈range 10,∑ j∈range 10,∑ l∈range 10,t 0^i*(t 1^j*(t 2^l*(C 0 i (CN k)*C 1 j (CN k)*C 2 l (CN k))))=cf (md b) k*∏ d∈range 3,∑ i∈range 10,t d^i*gc (ga k) (off b k d) (hw b d) i := by
      simp only [prod_range_succ,prod_range_zero,one_mul]
      --> ⊢ … = cf (md b) k * (((∑ i ∈ range 10, t 0 ^ i * gc (ga k) (off b k 0) (hw b 0) i) * ∑ i ∈ range 10, t 1 ^ i * gc (ga k) (off b k 1) (hw b 1) i) * ∑ i ∈ range 10, t 2 ^ i * gc (ga k) (off b k 2) (hw b 2) i)
      rw [mul_assoc,sum_mul_sum,sum_mul]; simp only [mul_sum]
      --> ⊢ … = ∑ x ∈ range 10, ∑ x_1 ∈ range 10, ∑ i ∈ range 10, cf (md b) k * (t 0 ^ x * gc (ga k) (off b k 0) (hw b 0) x * (t 1 ^ x_1 * gc (ga k) (off b k 1) (hw b 1) x_1 * (t 2 ^ i * gc (ga k) (off b k 2) (hw b 2) i)))
      refine sum_congr rfl fun i _=>sum_congr rfl fun j _=>sum_congr rfl fun l _=>?_
      --> i : ℕ;  x✝² : i ∈ range 10;  j : ℕ;  x✝¹ : j ∈ range 10;  l : ℕ;  x✝ : l ∈ range 10
      --> ⊢ … = cf (md b) k * (t 0 ^ i * gc (ga k) (off b k 0) (hw b 0) i * (t 1 ^ j * gc (ga k) (off b k 1) (hw b 1) j * (t 2 ^ l * gc (ga k) (off b k 2) (hw b 2) l)))
      simp [C,ik,C1,c0,gc]; ring
    simp only [if_pos n,this,M,C1,c0]; /-> ⊢ 0 ≤ |cf (md b) k| * (∏ x ∈ range 3, (gmax (ga k) (off b k x) (hw b x) + (ge0 (ga k) (off b k x) (hw b x) + ∑ x_1 ∈ range 10, cH x_1 * |g0 (ga k) (off b k x) (hw b x) (10 + x_1)|)) - big b k) - cf (md b) k * ∏ d ∈ range 3, ∑ i ∈ range 10, t d ^ i * gc (ga k) (off b k d) (hw b d) i + cf (md b) k * gau (ga k) (gP k) x -/ linarith
  --> n : ¬N k = 1
  · simp only [if_neg n,mul_zero,sum_const_zero,M]; /-> ⊢ 0 ≤ |cf (md b) k| * big b k - 0 + cf (md b) k * gau (ga k) (gP k) x -/ linarith [z u]
lemma FF_ok (h:B.Facts) (m) (hm:m<2) (x) : 0 ≤ FF m x := by
  obtain ⟨⟨hn,h2,ha⟩,hr,ht,-⟩ := h
  --> hn : gn / 16 * 16 = gn;  h2 : 2 ≤ bn;  ha : ∀ k < gn, 0 < ga k
  --> hr : ∀ m < 2, md m = m ∧ (∀ d < 3, bl m d ≤ -16384 ∧ 16384 ≤ bu m d) ∧ ∑ k ∈ range gn, |cf m k| * rexp (-ga k * max 0 (16384 - √(sqd (gx k) (gy k) (gz k))) ^ 2) ≤ cst m
  --> ht : ∀ b < bn, ax b = 3 ∧ (∀ d < 3, 0 < hw b d) ∧ 0 < leaf b ∨ ax b < 3 ∧ b < ch b ∧ ch b + 1 < bn ∧ md (ch b) = md b ∧ md (ch b + 1) = md b ∧ bl (ch b + 1) (ax b) ≤ bu (ch b) (ax b) ∧ ∀ d < 3, bl (ch b) d ≤ bl b d ∧ bu b d ≤ bu (ch b + 1) d ∧ (d = ax b ∨ bu b d ≤ bu (ch b) d ∧ bl (ch b + 1) d ≤ bl b d)
  have T (n) : ∀ b<bn,bn-b ≤ n → (∀ d:Fin 3,bl b d ≤ x d ∧ x d ≤ bu b d) → 0 ≤ FF (md b) x := by
    induction n with
    --> ⊢ ∀ b < bn, bn - b ≤ 0 → (∀ (d : Fin 3), bl b ↑d ≤ x.ofLp d ∧ x.ofLp d ≤ bu b ↑d) → 0 ≤ FF (md b) x
    | zero => intros; /-> a✝² : b✝ < bn;  a✝¹ : bn - b✝ ≤ 0;  a✝ : ∀ (d : Fin 3), bl b✝ ↑d ≤ x.ofLp d ∧ x.ofLp d ≤ bu b✝ ↑d  ⊢ 0 ≤ FF (md b✝) x -/ omega
    | succ n ih =>
      --> ih : ∀ b < bn, bn - b ≤ n → (∀ (d : Fin 3), bl b ↑d ≤ x.ofLp d ∧ x.ofLp d ≤ bu b ↑d) → 0 ≤ FF (md b) x
      --> ⊢ ∀ b < bn, bn - b ≤ n + 1 → (∀ (d : Fin 3), bl b ↑d ≤ x.ofLp d ∧ x.ofLp d ≤ bu b ↑d) → 0 ≤ FF (md b) x
      intro b hb hl hx
      --> b : ℕ;  hb : b < bn;  hl : bn - b ≤ n + 1
      --> hx : ∀ (d : Fin 3), bl b ↑d ≤ x.ofLp d ∧ x.ofLp d ≤ bu b ↑d
      rcases ht b hb with ⟨_,p,q⟩|⟨a,c,d,e,f,g,k⟩
      --> left✝ : ax b = 3;  p : ∀ d < 3, 0 < hw b d;  q : 0 < leaf b
      · exact leaf_ok hn ha b p q x hx
      --> a : ax b < 3;  c : b < ch b;  d : ch b + 1 < bn;  e : md (ch b) = md b;  f : md (ch b + 1) = md b
      --> g : bl (ch b + 1) (ax b) ≤ bu (ch b) (ax b)
      --> k : ∀ d < 3, bl (ch b) d ≤ bl b d ∧ bu b d ≤ bu (ch b + 1) d ∧ (d = ax b ∨ bu b d ≤ bu (ch b) d ∧ bl (ch b + 1) d ≤ bl b d)
      rcases le_total (x ⟨_,a⟩) (bu (ch b) (ax b)) with s|s
      --> s : x.ofLp ⟨ax b, a⟩ ≤ bu (ch b) (ax b)
      on_goal 1 => rw [←e]
      on_goal 2 => rw [←f]
      --> ⊢ 0 ≤ FF (md (ch b)) x
      all_goals
        refine ih _ (by omega) (by omega) fun ⟨i,hi⟩=>?_
        have := hx ⟨i,hi⟩
        dsimp only at this ⊢
        obtain ⟨p,q,rfl|r⟩ := k i hi <;> constructor <;> linarith
  obtain ⟨a,b,c⟩ := hr m hm
  --> a : md m = m;  b : ∀ d < 3, bl m d ≤ -16384 ∧ 16384 ≤ bu m d
  --> c : ∑ k ∈ range gn, |cf m k| * rexp (-ga k * max 0 (16384 - √(sqd (gx k) (gy k) (gz k))) ^ 2) ≤ cst m
  rcases le_total ‖x‖ 16384 with s|s
  --> s : ‖x‖ ≤ 16384
  · rw [←a]; refine T bn m (by omega) (by omega) fun d=>?_
    --> d : Fin 3  ⊢ bl m ↑d ≤ x.ofLp d ∧ x.ofLp d ≤ bu m ↑d
    have := abs_le.1 ((PiLp.norm_apply_le x d).trans s)
    --> this : -16384 ≤ x.ofLp d ∧ x.ofLp d ≤ 16384
    have := b d d.2
    --> this : bl m ↑d ≤ -16384 ∧ 16384 ≤ bu m ↑d
    constructor <;> linarith
  --> s : 16384 ≤ ‖x‖
  unfold FF; grw [←c]; rw [←sum_add_distrib]; refine sum_nonneg fun k hk=>?_
  --> k : ℕ;  hk : k ∈ range gn
  --> ⊢ 0 ≤ |cf m k| * rexp (-ga k * max 0 (16384 - √(sqd (gx k) (gy k) (gz k))) ^ 2) + cf m k * gau (ga k) (gP k) x
  have p := ha k (mem_range.1 hk)
  --> p : 0 < ga k
  have e : sqd (gx k) (gy k) (gz k)=‖gP k‖^2 := (nsq (gP k)).symm
  rw [e,sqrt_sq (norm_nonneg _)]
  --> ⊢ 0 ≤ |cf m k| * rexp (-ga k * max 0 (16384 - ‖gP k‖) ^ 2) + cf m k * gau (ga k) (gP k) x
  have : gau (ga k) (gP k) x ≤ exp (-ga k*max 0 (16384-‖gP k‖)^2) := by
    simp only [gau,neg_mul]; gcongr
    --> ⊢ max 0 (16384 - ‖gP k‖) ≤ ‖x - gP k‖
    exact max_le (norm_nonneg _) (by linarith [norm_sub_norm_le x (gP k)])
  grw [←this,←add_mul]; /-> ⊢ 0 ≤ (|cf m k| + cf m k) * gau (ga k) (gP k) x -/ exact mul_nonneg (by linarith [neg_le_abs (cf m k)]) (exp_pos _).le
end
end

-- Module P
section
open QM Numerics Finset Real
noncomputable section
open Filter Topology
lemma lap_test {u:Space→ℝ} (h:Test u) : Test (lap u) := by unfold lap; fun_prop
lemma heat_lap {u:Space→ℝ} (hu:Test u) (c:Space) {t:ℝ} (ht:0<t) : ∫ y,gau (t^2) c y*lap u y=2/t^2*∫ z:Space,gau 1 0 z*fderiv ℝ u (c+t⁻¹•z) z := by
  have g := gau_trial (pow_pos ht 2) c
  --> g : Trial (gau (t ^ 2) c)
  have d (k y) : pd (QM.unit k) (gau (t^2) c) y= -2*t^2*(y k-c k)*gau (t^2) c y := by
    have D : DifferentiableAt ℝ (fun y=>‖y-c‖^2) y := (hasFDerivAt_sub_const c).norm_sq.differentiableAt
    unfold gau
    --> ⊢ pd (unit k) (fun x => rexp (-t ^ 2 * ‖x - c‖ ^ 2)) y = -2 * t ^ 2 * (y.ofLp k - c.ofLp k) * rexp (-t ^ 2 * ‖y - c‖ ^ 2)
    rw [pd_comp (p:=fun s=>exp (-t^2*s)) (((hasDerivAt_id' _).const_mul _).exp) D,pd_norm_sq]; /-> ⊢ rexp (-t ^ 2 * ‖y - c‖ ^ 2) * (-t ^ 2 * 1) * (2 * (y.ofLp k - c.ofLp k)) = … -/ ring
  have a : ∫ y,gau (t^2) c y*lap u y=∫ y,2*t^2*gau (t^2) c y*fderiv ℝ u y (y-c) := by
    simp only [lap,mul_sum]; rw [integral_finsetSum _ (by intros;/-> i✝ : Fin 3;  a✝ : i✝ ∈ univ  ⊢ Integrable (fun y => gau (t ^ 2) c y * pd (unit i✝) (pd (unit i✝) u) y) volume -/ fun_prop)]
    --> ⊢ ∑ i, ∫ (a : Space), gau (t ^ 2) c a * pd (unit i) (pd (unit i) u) a = …
    simp only [fun k=>by_parts g.tempered (g:=pd (QM.unit k) u) (by fun_prop) (QM.unit k),←integral_neg]
    --> ⊢ ∑ x, ∫ (a : Space), -(pd (unit x) (gau (t ^ 2) c) a * pd (unit x) u a) = …
    rw [←integral_finsetSum _ (by intros;fun_prop)]; congr 1; ext y
    --> y : Space
    --> ⊢ ∑ i, -(pd (unit i) (gau (t ^ 2) c) y * pd (unit i) u y) = 2 * t ^ 2 * gau (t ^ 2) c y * (fderiv ℝ u y) (y - c)
    have : y-c=∑ k,(y k-c k)•QM.unit k := by ext j; /-> j : Fin 3  ⊢ (y - c).ofLp j = (∑ k, (y.ofLp k - c.ofLp k) • unit k).ofLp j -/ fin_cases j <;> simp [QM.unit,Fin.sum_univ_three]
    rw [this]; simp only [d,map_sum,map_smul,mul_sum,smul_eq_mul]; /-> ⊢ ∑ x, -(-2 * t ^ 2 * (y.ofLp x - c.ofLp x) * gau (t ^ 2) c y * pd (unit x) u y) = ∑ i, 2 * t ^ 2 * gau (t ^ 2) c y * ((y.ofLp i - c.ofLp i) * (fderiv ℝ u y) (unit i)) -/ exact sum_congr rfl fun k _=>by unfold pd; /-> k : Fin 3;  x✝ : k ∈ univ  ⊢ -(-2 * t ^ 2 * (y.ofLp k - c.ofLp k) * gau (t ^ 2) c y * (fderiv ℝ u y) (unit k)) = 2 * t ^ 2 * gau (t ^ 2) c y * ((y.ofLp k - c.ofLp k) * (fderiv ℝ u y) (unit k)) -/ ring
  rw [a,←integral_add_left_eq_self _ c]
  --> ⊢ ∫ (x : Space), 2 * t ^ 2 * gau (t ^ 2) c (c + x) * (fderiv ℝ u (c + x)) (c + x - c) ∂volume = …
  have b := Measure.integral_comp_smul_of_nonneg volume (fun z:Space=>gau 1 0 z*fderiv ℝ u (c+t⁻¹•z) z) t (hR:=ht.le)
  --> b : ∫ (x : Space), gau 1 0 (t • x) * (fderiv ℝ u (c + t⁻¹ • t • x)) (t • x) = (t ^ Module.finrank ℝ Space)⁻¹ • ∫ (x : Space), gau 1 0 x * (fderiv ℝ u (c + t⁻¹ • x)) x
  simp only [finrank_euclideanSpace_fin,smul_eq_mul] at b
  --> b : … = (t ^ 3)⁻¹ * …
  rw [show 2/t^2=2*t*(t^3)⁻¹ by field_simp,mul_assoc (2*t),←b,←integral_const_mul]
  --> ⊢ … = ∫ (a : Space), 2 * t * (gau 1 0 (t • a) * (fderiv ℝ u (c + t⁻¹ • t • a)) (t • a))
  congr 1; ext y; simp [gau,ht.ne',norm_smul,mul_pow]; /-> y : Space  ⊢ 2 * t ^ 2 * rexp (-(t ^ 2 * ‖y‖ ^ 2)) * (fderiv ℝ u (c + y)) y = 2 * t * (rexp (-(t ^ 2 * ‖y‖ ^ 2)) * (t * (fderiv ℝ u (c + y)) y)) -/ ring
lemma fund {u:Space→ℝ} (hu:Test u) (c:Space) : ∫ y,lap u y/‖c-y‖= -4*π*u c := …  -- left out, as it's proved elsewhere
lemma green {u f:Space→ℝ} (hu:Test u) (hf:Rapid f) {t:ℝ} (ht:0<t) : 2*(∫ x,f x*u x) ≤ t*(∫ x,gradSq u x)+CC f f/(4*π*t) := by
  have l := lap_test hu
  --> l : Test (lap u)
  have h := coulomb_tangent_le hf (g:=fun y=> -t*lap u y) (by fun_prop)
  --> h : (2 * ∫ (x : Space) (y : Space), f x * (-t * lap u y) / ‖x - y‖) - ∫ (x : Space) (y : Space), -t * lap u x * (-t * lap u y) / ‖x - y‖ ≤ ∫ (x : Space) (y : Space), f x * f y / ‖x - y‖
  have e : ∫ x,lap u x*u x= -∫ x,gradSq u x := by
    simp only [lap,gradSq,sum_mul]
    --> ⊢ ∫ (x : Space), ∑ i, pd (unit i) (pd (unit i) u) x * u x = -∫ (x : Space), ∑ k, pd (unit k) u x ^ 2
    rw [integral_finsetSum _ (by intros;fun_prop),integral_finsetSum _ (by intros;fun_prop),←sum_neg_distrib]
    --> ⊢ ∑ i, ∫ (a : Space), pd (unit i) (pd (unit i) u) a * u a = ∑ x, -∫ (a : Space), pd (unit x) u a ^ 2
    refine sum_congr rfl fun k _=>?_
    --> k : Fin 3;  x✝ : k ∈ univ
    --> ⊢ ∫ (a : Space), pd (unit k) (pd (unit k) u) a * u a = -∫ (a : Space), pd (unit k) u a ^ 2
    simp only [sq]; /-> ⊢ ∫ (a : Space), pd (unit k) (pd (unit k) u) a * u a = -∫ (a : Space), pd (unit k) u a * pd (unit k) u a -/ rw [by_parts (f:=pd (QM.unit k) u) (by fun_prop) hu.trial,neg_neg]
  simp only [mul_div_assoc,integral_const_mul,fund hu] at h
  --> h : (2 * ∫ (x : Space), f x * (-t * (-4 * π * u x))) - ∫ (x : Space), -t * lap u x * (-t * (-4 * π * u x)) ≤ ∫ (x : Space), f x * ∫ (a : Space), f a / ‖x - a‖
  have r (a b:ℝ) : a*(-t*(-4*π*b))=(4*π*t)*(a*b) := by ring
  simp only [r,integral_const_mul,mul_assoc (-t),e] at h
  --> h : 2 * (4 * π * t * ∫ (a : Space), f a * u a) - 4 * π * t * (-t * -∫ (x : Space), gradSq u x) ≤ …
  rw [←sub_le_iff_le_add',le_div_iff₀ (by positivity)]
  --> ⊢ ((2 * ∫ (x : Space), f x * u x) - t * ∫ (x : Space), gradSq u x) * (4 * π * t) ≤ CC f f
  simp only [CC,mul_div_assoc,integral_const_mul]; /-> ⊢ … ≤ ∫ (x : Space), f x * ∫ (a : Space), f a / ‖x - a‖ -/ linarith
lemma poinc {a:ℝ} (h:0<a) (c) {u:Space→ℝ} (hu:Trial u) : ∫ x,gau a c x*u x^2 ≤ (√(√(a/π))^3*∫ x,gau a c x*u x)^2+1/(2*a)*∫ x,gau a c x*gradSq u x := by
  have p := gaussian_poincare h c 1 hu
  --> p : (2 * a * ↑1 * ∫ (x : Space), rexp (-a * ‖x - c‖ ^ 2) * u x ^ 2) - ∑ m ∈ shellsBelow 1, 2 * a * (↑1 - ↑(m 0) - ↑(m 1) - ↑(m 2)) * (∫ (x : Space), oscillatorState (fun x => a) c m x * rexp (-(a / 2) * ‖x - c‖ ^ 2) * u x) ^ 2 ≤ ∫ (x : Space), rexp (-a * ‖x - c‖ ^ 2) * gradSq u x
  have e (x) : oscillatorState (fun _=>a) c ![0,0,0] x*exp (-(a/2)*‖x-c‖^2)=√(√(a/π))^3*gau a c x := by
    have : gau a c x=(∏ k,exp (-(a/2)*(x k-c k)^2))*exp (-(a/2)*‖x-c‖^2) := by
      simp [gau,Fin.prod_univ_three,←exp_add,nsq,sqd]; ring
    rw [this]; simp [oscillatorState,oscillatorMode,Fin.prod_univ_three]; /-> ⊢ √√(a / π) * rexp (-(a / 2 * (x.ofLp 0 - c.ofLp 0) ^ 2)) * (√√(a / π) * rexp (-(a / 2 * (x.ofLp 1 - c.ofLp 1) ^ 2))) * (√√(a / π) * rexp (-(a / 2 * (x.ofLp 2 - c.ofLp 2) ^ 2))) * rexp (-(a / 2 * ‖x - c‖ ^ 2)) = √√(a / π) ^ 3 * (rexp (-(a / 2 * (x.ofLp 0 - c.ofLp 0) ^ 2)) * rexp (-(a / 2 * (x.ofLp 1 - c.ofLp 1) ^ 2)) * rexp (-(a / 2 * (x.ofLp 2 - c.ofLp 2) ^ 2)) * rexp (-(a / 2 * ‖x - c‖ ^ 2))) -/ ring
  --> e : ∀ (x : Space), oscillatorState (fun x => a) c ![0, 0, 0] x * rexp (-(a / 2) * ‖x - c‖ ^ 2) = √√(a / π) ^ 3 * gau a c x
  simp only [sum_shellsBelow,sum_range_one,Nat.sub_zero,e,mul_assoc (_^3),integral_const_mul] at p
  --> p : … - 2 * a * (↑1 - ↑(![0, 0, 0] 0) - ↑(![0, 0, 0] 1) - ↑(![0, 0, 0] 2)) * (√√(a / π) ^ 3 * ∫ (a_1 : Space), gau a c a_1 * u a_1) ^ 2 ≤ …
  generalize √(√(a/π))^3=n at *
  --> n : ℝ
  --> e : ∀ (x : Space), oscillatorState (fun x => a) c ![0, 0, 0] x * rexp (-(a / 2) * ‖x - c‖ ^ 2) = n * gau a c x
  --> p : … - … * (n * …) ^ 2 ≤ …
  --> ⊢ ∫ (x : Space), gau a c x * u x ^ 2 ≤ (n * ∫ (x : Space), gau a c x * u x) ^ 2 + …
  rw [←sub_le_iff_le_add',one_div_mul_eq_div,le_div_iff₀ (by positivity)]
  --> ⊢ ((∫ (x : Space), gau a c x * u x ^ 2) - …) * (2 * a) ≤ …
  simp [gau] at p ⊢; /-> p : 2 * a * ∫ (x : Space), rexp (-(a * ‖x - c‖ ^ 2)) * u x ^ 2 ≤ (∫ (x : Space), rexp (-(a * ‖x - c‖ ^ 2)) * gradSq u x) + 2 * a * (n * ∫ (a_1 : Space), rexp (-(a * ‖a_1 - c‖ ^ 2)) * u a_1) ^ 2  ⊢ ((∫ (x : Space), rexp (-(a * ‖x - c‖ ^ 2)) * u x ^ 2) - (n * ∫ (x : Space), rexp (-(a * ‖x - c‖ ^ 2)) * u x) ^ 2) * (2 * a) ≤ ∫ (x : Space), rexp (-(a * ‖x - c‖ ^ 2)) * gradSq u x -/ linarith
end
end

-- Module O
def O.Facts : Prop :=
  (((0 : ℝ) < Numerics.«tk») ∧ (Numerics.psd (Numerics.«gn») fun «p» «q» : ℕ => (((Nat.cast (if («p» = «q») then (1 : ℕ) else (0 : ℕ)) : ℝ) - (Numerics.«oG» «p» «q»)) + (∑ «j» ∈ Finset.range (Numerics.«rk»), (((Numerics.«oD» «j» «p») * (Numerics.«oD» «j» «q»)) + ((Numerics.«oB» «j» «p») * (Numerics.«oZ» «j» «q»))))))) ∧
  (((12 : ℕ) * (Numerics.«ln»)) ≤ (Numerics.«gn»)) ∧
  True
section
open QM Numerics Finset Real
noncomputable section
def GG (k:ℕ) := gau (ga k) (gP k)
def LC (c:ℕ→ℝ) (x:Space) := ∑ k∈range gn,(c k*gs k)*GG k x
lemma quad_o (n) (a b y:ℕ→ℝ) : quad n (fun p q=>a p*b q) y=(∑ p∈range n,a p*y p)*∑ p∈range n,b p*y p := by
  rw [sum_mul_sum]; exact src fun _ _=>src fun _ _=>by ring
lemma alg (h:O.Facts) (y:ℕ→ℝ) (T:ℝ) (H:∀ z:ℕ→ℝ,2*∑ k∈range gn,z k*y k ≤ T+quad gn oG z) : ∑ k∈range gn,y k^2 ≤ T+∑ j∈range rk,(∑ k∈range gn,oD j k*y k)^2 := by
  have p : 0 ≤ quad gn _ y := h.1.2 y
  --> p : 0 ≤ quad gn (fun p q => ↑(if p = q then 1 else 0) - oG p q + ∑ j ∈ range rk, (oD j p * oD j q + oB j p * oZ j q)) y
  simp only [quad_add,quad_sub,quad_sum,quad_o,sum_add_distrib,←sq] at p
  --> p : 0 ≤ quad gn (fun i j => ↑(if i = j then 1 else 0)) y - quad gn oG y + (∑ x ∈ range rk, (∑ p ∈ range gn, oD x p * y p) ^ 2 + ∑ x ∈ range rk, (∑ p ∈ range gn, oB x p * y p) * ∑ p ∈ range gn, oZ x p * y p)
  have d : quad gn (fun p q=>if p=q then 1 else 0) y=∑ k∈range gn,y k^2 := src fun i hi=>by simp [hi,sq]
  obtain ⟨b,hb⟩ : ∃ b:ℕ→ℝ,∀ j,∑ k∈range gn,oB j k*y k=b j := ⟨_,fun _=>rfl⟩
  let w (k) := ∑ j∈range rk,b j*oA j k
  have sy (p q) : oG p q=oG q p := by
    have : gd p q=gd q p := by unfold gd sqd; /-> ⊢ (gx p - gx q) * (gx p - gx q) + (gy p - gy q) * (gy p - gy q) + (gz p - gz q) * (gz p - gz q) = (gx q - gx p) * (gx q - gx p) + (gy q - gy p) * (gy q - gy p) + (gz q - gz p) * (gz q - gz p) -/ ring
    simp only [oG,rep,this,add_comm (ga p),mul_comm (ga p),mul_comm (gs p)]
  have ex (A:ℕ→ℕ→ℝ) (v:ℕ→ℝ) (b:ℕ→ℝ) : ∑ k∈range gn,(∑ j∈range rk,b j*A j k)*v k=∑ j∈range rk,b j*∑ k∈range gn,A j k*v k := by
    simp only [sum_mul,mul_sum,mul_assoc]; /-> ⊢ ∑ x ∈ range gn, ∑ x_1 ∈ range rk, b x_1 * (A x_1 x * v x) = ∑ x ∈ range rk, ∑ i ∈ range gn, b x * (A x i * v i) -/ exact sum_comm
  have c : ∑ q∈range gn,∑ p∈range gn,w p*oG p q*y q=∑ j∈range rk,b j*∑ k∈range gn,oX j k*y k := by
    simp only [←sum_mul,w,ex,oX]
  have c2 : ∑ q∈range gn,∑ p∈range gn,y q*oG q p*w p=∑ j∈range rk,b j*∑ k∈range gn,oX j k*y k := by
    rw [←c]; /-> ⊢ ∑ q ∈ range gn, ∑ p ∈ range gn, y q * oG q p * w p = ∑ q ∈ range gn, ∑ p ∈ range gn, w p * oG p q * y q -/ exact src fun _ _=>src fun _ _=>by rw [sy]; /-> x✝³ : ℕ;  x✝² : x✝³ < gn;  x✝¹ : ℕ;  x✝ : x✝¹ < gn  ⊢ y x✝³ * oG x✝¹ x✝³ * w x✝¹ = w x✝¹ * oG x✝¹ x✝³ * y x✝³ -/ ring
  have c3 : ∑ p∈range gn,∑ q∈range gn,w p*oG p q*w q=∑ j∈range rk,b j*∑ k∈range rk,oY j k*b k := by
    rw [sum_comm]; simp only [←sum_mul,w,ex]
    --> ⊢ ∑ j ∈ range rk, b j * ∑ k ∈ range gn, (∑ k_1 ∈ range gn, oA j k_1 * oG k_1 k) * ∑ j ∈ range rk, b j * oA j k = …
    refine src fun j _=>?_; congr 1
    --> j : ℕ;  x✝ : j < rk  ⊢ … = ∑ k ∈ range rk, oY j k * b k
    change ∑ k∈range gn,oX j k*_= _
    --> ⊢ ∑ k ∈ range gn, oX j k * ∑ j ∈ range rk, b j * oA j k = ∑ k ∈ range rk, oY j k * b k
    simp only [mul_comm (oX j _),ex,oY]; /-> ⊢ ∑ j_1 ∈ range rk, b j_1 * ∑ k ∈ range gn, oA j_1 k * oX j k = ∑ x ∈ range rk, (∑ x_1 ∈ range gn, oA x x_1 * oX j x_1) * b x -/ exact src fun _ _=>mul_comm _ _
  rw [sum_comm] at c
  --> c : ∑ y_1 ∈ range gn, ∑ x ∈ range gn, w y_1 * oG y_1 x * y x = ∑ j ∈ range rk, b j * ∑ k ∈ range gn, oX j k * y k
  have z := H fun k=>y k+w k
  --> z : 2 * ∑ k ∈ range gn, (y k + w k) * y k ≤ T + quad gn oG fun k => y k + w k
  simp only [quad,add_mul,mul_add,sum_add_distrib,c,c2,c3,←sq] at z
  --> z : 2 * ∑ x ∈ range gn, y x ^ 2 + 2 * ∑ x ∈ range gn, w x * y x ≤ T + (∑ x ∈ range gn, ∑ x_1 ∈ range gn, y x * oG x x_1 * y x_1 + ∑ j ∈ range rk, b j * ∑ k ∈ range gn, oX j k * y k + (∑ j ∈ range rk, b j * ∑ k ∈ range gn, oX j k * y k + ∑ j ∈ range rk, b j * ∑ k ∈ range rk, oY j k * b k))
  simp only [w,ex] at z
  --> z : 2 * ∑ x ∈ range gn, y x ^ 2 + 2 * ∑ j ∈ range rk, b j * ∑ k ∈ range gn, oA j k * y k ≤ …
  push_cast at p
  --> p : 0 ≤ quad gn (fun i j => if i = j then 1 else 0) y - quad gn oG y + …
  simp only [d,hb,oZ,sub_mul,sum_sub_distrib,ex,mul_assoc (2:ℝ),←mul_sum,mul_sub,mul_left_comm (b _) (2:ℝ)] at p
  --> p : 0 ≤ ∑ k ∈ range gn, y k ^ 2 - quad gn oG y + (… + (2 * ∑ i ∈ range rk, b i * ∑ i_1 ∈ range gn, oA i i_1 * y i_1 - 2 * ∑ i ∈ range rk, b i * ∑ i_1 ∈ range gn, oX i i_1 * y i_1 - ∑ x ∈ range rk, b x * ∑ x_1 ∈ range rk, oY x x_1 * b x_1))
  simp only [quad] at p; /-> p : 0 ≤ ∑ k ∈ range gn, y k ^ 2 - ∑ i ∈ range gn, ∑ j ∈ range gn, y i * oG i j * y j + … -/ linarith
section
variable (hb:B.Facts)
include hb
lemma gpos {k} (h:k∈range gn) : 0<ga k := hb.1.2.2 k (mem_range.1 h)
lemma GG_t {k} (h:k∈range gn) : Trial (GG k) := gau_trial (gpos hb h) _
lemma LC_r (c) : Rapid (LC c) := .sum _ fun _ h=>(GG_t hb h).rapid.const_mul _
lemma finite_rank (h:O.Facts) {u:Space→ℝ} (hu:Test u) : ∑ k∈range gn,(gs k*∫ x,GG k x*u x)^2 ≤ tk*(∫ x,gradSq u x)+∑ j∈range rk,(∫ x,LC (oD j) x*u x)^2 := by
  have e (c) : ∫ x,LC c x*u x=∑ k∈range gn,c k*(gs k*∫ x,GG k x*u x) := by
    simp only [LC,sum_mul,mul_assoc]; rw [integral_finsetSum _ fun k h=>by have:=GG_t hb h; fun_prop]; /-> ⊢ ∑ i ∈ range gn, ∫ (a : Space), c i * (gs i * (GG i a * u a)) = … -/ simp only [integral_const_mul]
  simp only [e]; refine alg h _ _ fun z=>?_
  --> z : ℕ → ℝ  ⊢ 2 * ∑ k ∈ range gn, z k * … ≤ (tk * ∫ (x : Space), gradSq u x) + quad gn oG z
  rw [←e]; refine (green hu (LC_r hb z) h.1.1).trans_eq ?_
  --> ⊢ (tk * ∫ (x : Space), gradSq u x) + CC (LC z) (LC z) / (4 * π * tk) = …
  congr 1; unfold CC LC
  --> ⊢ (∫ (x : Space) (y : Space), ((∑ k ∈ range gn, z k * gs k * GG k x) * ∑ k ∈ range gn, z k * gs k * GG k y) / ‖x - y‖) / (4 * π * tk) = quad gn oG z
  rw [repulsion_sum_sum _ _ _ _ (fun _ h=>(GG_t hb h).rapid) (fun _ h=>(GG_t hb h).rapid)]
  --> ⊢ (∑ i ∈ range gn, z i * gs i * ∑ j ∈ range gn, z j * gs j * ∫ (x : Space) (y : Space), GG i x * GG j y / ‖x - y‖) / (4 * π * tk) = quad gn oG z
  simp only [mul_sum,sum_div]; refine sum_congr rfl fun p a=>sum_congr rfl fun q b=>?_
  --> p : ℕ;  a : p ∈ range gn;  q : ℕ;  b : q ∈ range gn
  --> ⊢ z p * gs p * (z q * gs q * ∫ (x : Space) (y : Space), GG p x * GG q y / ‖x - y‖) / (4 * π * tk) = z p * oG p q * z q
  have : ∫ x,∫ y,GG p x*GG q y/‖x-y‖=rep (ga p) (ga q) (gd p q) := (gau_rep (gpos hb a) (gpos hb b) _ _).trans (by rw [nsq];/-> ⊢ rep (ga p) (ga q) (sqd ((gP p - gP q).ofLp 0) ((gP p - gP q).ofLp 1) ((gP p - gP q).ofLp 2)) = rep (ga p) (ga q) (gd p q) -/ rfl)
  rw [this,oG]; /-> ⊢ z p * gs p * (z q * gs q * rep (ga p) (ga q) (gd p q)) / (4 * π * tk) = z p * (gs p * gs q * rep (ga p) (ga q) (gd p q) / (4 * π * tk)) * z q -/ ring
lemma tr_eq : ∑ j∈range rk,∫ x,LC (oD j) x^2=trD := by
  have e (c:ℕ→ℝ) := integral_sum_mul_sum (μ:=volume) (u:=GG) (w:=GG) (range gn) (range gn) c c fun _ a _ b=>by have:=GG_t hb a; have:=GG_t hb b; /-> c : ℕ → ℝ;  x✝¹ : ℕ;  a : x✝¹ ∈ range gn;  x✝ : ℕ;  b : x✝ ∈ range gn;  this✝ : Trial (GG x✝¹);  this : Trial (GG x✝)  ⊢ Integrable (fun x => GG x✝¹ x * GG x✝ x) volume -/ fun_prop
  --> e : ∀ (c : ℕ → ℝ), ∫ (x : Space), (∑ i ∈ range gn, c i * GG i x) * ∑ j ∈ range gn, c j * GG j x = ∑ i ∈ range gn, ∑ j ∈ range gn, (c i * ∫ (x : Space), GG i x * GG j x) * c j
  simp only [sq,LC,e]; rw [sum_comm]; refine sum_congr rfl fun p a=>?_
  --> p : ℕ;  a : p ∈ range gn
  --> ⊢ ∑ x ∈ range rk, ∑ j ∈ range gn, (oD x p * gs p * ∫ (x : Space), GG p x * GG j x) * (oD x j * gs j) = ∑ q ∈ range gn, gs p * gs q * ovl (ga p) (ga q) (gd p q) * ∑ j ∈ range rk, oD j p * oD j q
  rw [sum_comm]; refine sum_congr rfl fun q b=>?_
  --> q : ℕ;  b : q ∈ range gn
  --> ⊢ ∑ x ∈ range rk, (oD x p * gs p * ∫ (x : Space), GG p x * GG q x) * (oD x q * gs q) = …
  have : ∫ x,GG p x*GG q x=ovl (ga p) (ga q) (gd p q) := (gau_ovl (gpos hb a) (gpos hb b) _ _).trans (by rw [nsq];/-> ⊢ ovl (ga p) (ga q) (sqd ((gP p - gP q).ofLp 0) ((gP p - gP q).ofLp 1) ((gP p - gP q).ofLp 2)) = ovl (ga p) (ga q) (gd p q) -/ rfl)
  rw [this,mul_sum]; /-> ⊢ ∑ x ∈ range rk, oD x p * gs p * ovl (ga p) (ga q) (gd p q) * (oD x q * gs q) = ∑ i ∈ range rk, … * (oD i p * oD i q) -/ exact src fun _ _=>by ring
lemma pot (hr:R.Facts) (h:O.Facts) (x:Space) (hx:∀ a,x≠nP a) : VN x ≤ 18*VS x+esh+∑ k∈range gn,gb k^2*GG k x+∑ a∈range 12,nZ a*0.000001*(1/‖x-nP a‖^2) := by
  have f := FF_ok hb 0 (by omega) x
  --> f : 0 ≤ FF 0 x
  simp only [FF,cf,if_true,sub_mul,sum_sub_distrib] at f
  --> f : 0 ≤ cst 0 + (∑ x_1 ∈ range gn, gb x_1 ^ 2 * gau (ga x_1) (gP x_1) x - ∑ x_1 ∈ range gn, gu x_1 * gau (ga x_1) (gP x_1) x)
  have e : ∑ k∈range gn,gu k*gau (ga k) (gP k) x=∑ a∈range 12,∑ k∈range ln,(nZ a*lc k-18*vv a k)*gau (la k) (nP a) x := by
    rw [←sum_range_div_mod,←sum_subset (range_mono h.2.1)]
    --> ⊢ ∑ x_1 ∈ range (12 * ln), gu x_1 * gau (ga x_1) (gP x_1) x = ∑ p ∈ range (12 * ln), (nZ (p / ln) * lc (p % ln) - 18 * vv (p / ln) (p % ln)) * gau (la (p % ln)) (nP (p / ln)) x
    · exact src fun k h=>by simp only [gu,ga,gP,gx,gy,gz,if_pos h,nP]
    --> ⊢ ∀ x_1 ∈ range gn, x_1 ∉ range (12 * ln) → gu x_1 * gau (ga x_1) (gP x_1) x = 0
    · intro k _ h; rw [mem_range] at h; /-> k : ℕ;  a✝ : k ∈ range gn;  h : ¬k < 12 * ln  ⊢ gu k * gau (ga k) (gP k) x = 0 -/ simp [gu,h]
  have s := sum_le_sum (s:=range 12) fun a ha=>add_le_add (mul_le_mul_of_nonneg_left (radC hr (norm_sub_pos_iff.2 (hx a))) (show 0 ≤ nZ a by rw [mem_range] at ha; interval_cases a <;> norm_num [nZ])) (mul_le_mul_of_nonneg_left (radV hr a (mem_range.1 ha) (pow_pos (norm_sub_pos_iff.2 (hx a)) 2)) (show (0:ℝ) ≤ 18 by norm_num))
  --> s : ∑ i ∈ range 12, (nZ i * (1 / ‖x - nP i‖) + 18 * ∑ k ∈ range ln, vv i k * rexp (-la k * ‖x - nP i‖ ^ 2)) ≤ ∑ i ∈ range 12, (nZ i * (1e-6 * (1 / ‖x - nP i‖ ^ 2) + (le0 + ∑ k ∈ range ln, lc k * rexp (-la k * ‖x - nP i‖ ^ 2))) + 18 * (ve i + ∑ i_1 ∈ range 10, kq i i_1 * ker (kw i_1) (‖x - nP i‖ ^ 2)))
  rw [e] at f
  --> f : 0 ≤ cst 0 + (… - ∑ a ∈ range 12, ∑ k ∈ range ln, (nZ a * lc k - 18 * vv a k) * gau (la k) (nP a) x)
  simp only [VN,VS,esh,GG,gau,mul_add,sub_mul,sum_add_distrib,sum_sub_distrib,mul_assoc,←mul_sum] at f s ⊢
  --> f : 0 ≤ cst 0 + (∑ x_1 ∈ range gn, gb x_1 ^ 2 * rexp (-ga x_1 * ‖x - gP x_1‖ ^ 2) - (∑ x_1 ∈ range 12, nZ x_1 * ∑ i ∈ range ln, lc i * rexp (-la i * ‖x - nP x_1‖ ^ 2) - 18 * ∑ i ∈ range 12, ∑ i_1 ∈ range ln, vv i i_1 * rexp (-la i_1 * ‖x - nP i‖ ^ 2)))
  --> s : ∑ x_1 ∈ range 12, nZ x_1 * (1 / ‖x - nP x_1‖) + 18 * ∑ i ∈ range 12, … ≤ ∑ x_1 ∈ range 12, nZ x_1 * (1e-6 * (1 / ‖x - nP x_1‖ ^ 2)) + (∑ x ∈ range 12, nZ x * le0 + ∑ x_1 ∈ range 12, nZ x_1 * ∑ k ∈ range ln, lc k * rexp (-la k * ‖x - nP x_1‖ ^ 2)) + (18 * ∑ i ∈ range 12, ve i + 18 * ∑ i ∈ range 12, …)
  --> ⊢ ∑ i ∈ range 12, nZ i * (1 / ‖x - nP i‖) ≤ 18 * ∑ a ∈ range 12, ∑ i ∈ range 10, kq a i * ker (kw i) (‖x - nP a‖ ^ 2) + (cst 0 + (∑ x ∈ range 12, nZ x * le0 + 18 * ∑ i ∈ range 12, ve i)) + ∑ k ∈ range gn, gb k ^ 2 * rexp (-ga k * ‖x - gP k‖ ^ 2) + ∑ x_1 ∈ range 12, nZ x_1 * (1e-6 * (1 / ‖x - nP x_1‖ ^ 2))
  linarith
lemma one_body (hr:R.Facts) (h:O.Facts) {u:Space→ℝ} (hu:Test u) (n:∫ x,u x^2=1) : 0 ≤ form₁ (fun x=> -VN x) u u+18*(∫ x,VS x*u x^2)+esh+∑ j∈range rk,(∫ x,LC (oD j) x*u x)^2 := by
  have a := (HI.of fun x=>VN x*u x^2).le (((((HI.of _ (VS_i hr (f:=fun x=>u x^2) (by fun_prop))).mul 18).add ((HI.of fun x=>u x^2).mul esh)).add (HI.sum (range gn) fun k hk=>(HI.of (fun x=>GG k x*u x^2) (by have:=GG_t hb hk;fun_prop)).mul (gb k^2))).add (HI.sum (range 12) fun a _=>(HI.of fun x=>1/‖x-nP a‖^2*u x^2).mul (nZ a*0.000001))) (by
    --> ⊢ ∀ᵐ (x : Space), VN x * u x ^ 2 ≤ 18 * (VS x * u x ^ 2) + esh * u x ^ 2 + ∑ i ∈ range gn, gb i ^ 2 * (GG i x * u x ^ 2) + ∑ i ∈ range 12, nZ i * 1e-6 * (1 / ‖x - nP i‖ ^ 2 * u x ^ 2)
    filter_upwards [ae_all_iff.2 fun a=>volume.ae_ne (nP a)] with x hx
    --> x : Space;  hx : ∀ (i : ℕ), x ≠ nP i
    simpa only [add_mul,sum_mul,mul_assoc] using mul_le_mul_of_nonneg_right (pot hb hr h x hx) (sq_nonneg (u x)))
  --> a : ∫ (x : Space), VN x * u x ^ 2 ≤ (((18 * ∫ (x : Space), VS x * u x ^ 2) + esh * ∫ (x : Space), u x ^ 2) + ∑ i ∈ range gn, gb i ^ 2 * ∫ (x : Space), GG i x * u x ^ 2) + ∑ i ∈ range 12, nZ i * 1e-6 * ∫ (x : Space), 1 / ‖x - nP i‖ ^ 2 * u x ^ 2
  have b := (HI.sum (range gn) fun k hk=>(HI.of (fun x=>GG k x*gradSq u x) (by have:=GG_t hb hk;fun_prop)).mul (gb k^2/ga k)).le ((HI.of fun x=>gradSq u x).mul (cst 1)) (.of_forall fun x=>by
    --> x : Space  ⊢ ∑ i ∈ range gn, gb i ^ 2 / ga i * (GG i x * gradSq u x) ≤ cst 1 * gradSq u x
    simp only [←mul_assoc,←sum_mul]
    --> ⊢ (∑ i ∈ range gn, gb i ^ 2 / ga i * GG i x) * gradSq u x ≤ cst 1 * gradSq u x
    exact mul_le_mul_of_nonneg_right (by simpa [FF,cf,GG] using FF_ok hb 1 (by omega) x) (by unfold gradSq;/-> ⊢ 0 ≤ ∑ k, pd (unit k) u x ^ 2 -/ positivity))
  --> b : ∑ i ∈ range gn, gb i ^ 2 / ga i * ∫ (x : Space), GG i x * gradSq u x ≤ cst 1 * ∫ (x : Space), gradSq u x
  have c := sum_le_sum (s:=range 12) fun a ha=>mul_le_mul_of_nonneg_left (hardy hu (nP a)) (show 0 ≤ nZ a*0.000001 by rw [mem_range] at ha; /-> ha : a < 12 -/ interval_cases a <;> norm_num [nZ])
  --> c : ∑ i ∈ range 12, nZ i * 1e-6 * ∫ (x : Space), 1 / ‖x - nP i‖ ^ 2 * u x ^ 2 ≤ ∑ i ∈ range 12, nZ i * 1e-6 * (4 * ∫ (x : Space), gradSq u x)
  have z : ∑ a∈range 12,nZ a=36 := by norm_num [sum_range_succ,nZ]
  simp only [←sum_mul,z] at c
  --> c : … ≤ 36 * 1e-6 * (4 * ∫ (x : Space), gradSq u x)
  have d : ∑ k∈range gn,gb k^2*(∫ x,GG k x*u x^2) ≤ ∑ k∈range gn,((gs k*∫ x,GG k x*u x)^2+(gb k^2/ga k*∫ x,GG k x*gradSq u x)/2) := sum_le_sum fun k hk=>by
    --> k : ℕ;  hk : k ∈ range gn
    --> ⊢ gb k ^ 2 * ∫ (x : Space), GG k x * u x ^ 2 ≤ (gs k * ∫ (x : Space), GG k x * u x) ^ 2 + (gb k ^ 2 / ga k * ∫ (x : Space), GG k x * gradSq u x) / 2
    unfold GG gs; /-> ⊢ gb k ^ 2 * ∫ (x : Space), gau (ga k) (gP k) x * u x ^ 2 ≤ (gb k * √√(ga k / π) ^ 3 * ∫ (x : Space), gau (ga k) (gP k) x * u x) ^ 2 + (gb k ^ 2 / ga k * ∫ (x : Space), gau (ga k) (gP k) x * gradSq u x) / 2 -/ linear_combination mul_le_mul_of_nonneg_left (poinc (gpos hb hk) (gP k) hu.trial) (sq_nonneg (gb k))
  rw [sum_add_distrib,←sum_div] at d
  --> d : … ≤ ∑ x ∈ range gn, (gs x * ∫ (x_1 : Space), GG x x_1 * u x_1) ^ 2 + (∑ i ∈ range gn, gb i ^ 2 / ga i * ∫ (x : Space), GG i x * gradSq u x) / 2
  have f := finite_rank hb h hu
  --> f : ∑ k ∈ range gn, (gs k * ∫ (x : Space), GG k x * u x) ^ 2 ≤ (tk * ∫ (x : Space), gradSq u x) + ∑ j ∈ range rk, (∫ (x : Space), LC (oD j) x * u x) ^ 2
  rw [tk] at f; rw [n] at a
  --> a : ∫ (x : Space), VN x * u x ^ 2 ≤ (… + esh * 1 + …) + …
  --> f : … ≤ (((1 - cst 1) / 2 - 144e-6) * ∫ (x : Space), gradSq u x) + …
  rw [form₁_self (by fun_prop) hu.trial]; simp only [neg_mul,integral_neg]; /-> ⊢ 0 ≤ (((∫ (x : Space), gradSq u x) / 2 + -∫ (a : Space), VN a * u a ^ 2) + 18 * ∫ (x : Space), VS x * u x ^ 2) + esh + … -/ linarith
lemma lower (hr:R.Facts) (h:O.Facts) (φ:Fin 18→Space→ℝ) (o:AreOrbitals φ) : lov ≤ hartreeFock nuclei φ φ := by
  have t (i) : Test (φ i) := ⟨(o.1 i).1,(o.1 i).2⟩
  have a := sum_nonneg (s:=univ) fun i _=>one_body hb hr h (t i) (by simpa [sq] using o.2 i i)
  --> a : 0 ≤ ∑ i, ((form₁ (fun x => -VN x) (φ i) (φ i) + 18 * ∫ (x : Space), VS x * φ i x ^ 2) + esh + ∑ j ∈ range rk, (∫ (x : Space), LC (oD j) x * φ i x) ^ 2)
  have b : ∑ i,∑ j∈range rk,(∫ x,LC (oD j) x*φ i x)^2 ≤ trD := by
    rw [←tr_eq hb,sum_comm]; refine sum_le_sum fun j _=>?_
    --> j : ℕ;  x✝ : j ∈ range rk
    --> ⊢ ∑ x, (∫ (x_1 : Space), LC (oD j) x_1 * φ x x_1) ^ 2 ≤ ∫ (x : Space), LC (oD j) x ^ 2
    simpa only [mul_comm] using QM.bessel univ (fun i _=>(t i).trial.rapid.memLp) (fun i _ j _=>o.2 i j) (LC_r hb (oD j)).memLp
  simp only [sum_add_distrib,←mul_sum,sum_const,card_univ,Fintype.card_fin,nsmul_eq_mul,Nat.cast_ofNat] at a
  --> a : 0 ≤ (∑ x, form₁ (fun x => -VN x) (φ x) (φ x) + 18 * ∑ i, ∫ (x : Space), VS x * φ i x ^ 2) + 18 * esh + ∑ x, ∑ j ∈ range rk, (∫ (x_1 : Space), LC (oD j) x_1 * φ x x_1) ^ 2
  rw [hf_eq φ fun i=>(t i).trial,lov]; /-> ⊢ enn - 2 * trD - 36 * esh - 324 * kC - 324 * ke - 18 * 0.85 ≤ enn + 2 * ∑ i, form₁ (fun x => -VN x) (φ i) (φ i) + ∑ i, ∑ j, (2 * CC (φ i * φ i) (φ j * φ j) - CC (φ i * φ j) (φ i * φ j)) -/ linarith [two_body hr φ o]
end
end
end

-- Module U
def U.Facts : Prop :=
  ((∀ «p» : ℕ, «p» < (Numerics.«un») → ((0 : ℝ) < (Numerics.«ua» «p»))) ∧ (∀ «i» : ℕ, «i» < (18 : ℕ) → ((0 : ℝ) < (Numerics.«uW» «i» «i»)))) ∧
  True
section
open QM Numerics Finset Real
noncomputable section
open Filter Topology
def uX (p:ℕ) : Space := !₂[ux p,uy p,uz p]
def ub (p:ℕ) := gau (ua p) (uX p)
def gsW (S:ℕ→ℕ→ℝ) (i j:ℕ) : ℝ := ∑ p∈range un,uC j p*∑ q∈range un,S p q*uC i q-∑ k:Fin i,gsW S k j*gsW S k i/gsW S k k
termination_by i
def gsU (S:ℕ→ℕ→ℝ) (i p:ℕ) : ℝ := (uC i p-∑ k:Fin i,gsW S k i/√(gsW S k k)*gsU S k p)/√(gsW S i i)
termination_by i
def EE (b:ℕ→Space→ℝ) (P:ℕ→ℕ→ℝ) := enn+2*∑ p∈range un,∑ q∈range un,P p q*form₁ (fun x=> -VN x) (b p) (b q)+∑ p∈range un,∑ q∈range un,∑ r∈range un,∑ s∈range un,(2*P p q*P r s-P p s*P q r)*CC (b p*b q) (b r*b s)
lemma EE_eq {b U} (hb:∀ p<un,Trial (b p)) (o:Orbitals 18 (combine un b U)) : EE b (fun p q=>∑ i∈range 18,U i p*U i q)=hartreeFock nuclei (fun i:Fin 18=>combine un b U i) (fun i:Fin 18=>combine un b U i) := by
  have e := elements_molecule 36 18 nuclei
  --> e : Elements (form (molecule 36 18 nuclei)) (nuclearRepulsion nuclei) (form₁ fun y => -(List.map (fun n => n.1 / ‖y - n.2‖) nuclei).sum) fun ρ σ => ∫ (y : Space) (z : Space), ρ y * σ z / ‖y - z‖
  have := (e.single o o rfl).symm.trans (e.density hb o o rfl (fun _ _=>rfl) (fun _ _=>rfl))
  rw [hf_eq _ fun i=>o.trial i i.2]
  --> ⊢ … = enn + 2 * ∑ i, form₁ (fun x => -VN x) (combine un b U ↑i) (combine un b U ↑i) + ∑ i, ∑ j, (2 * CC (combine un b U ↑i * combine un b U ↑i) (combine un b U ↑j * combine un b U ↑j) - CC (combine un b U ↑i * combine un b U ↑j) (combine un b U ↑i * combine un b U ↑j))
  generalize combine un b U=φ at *
  --> φ : ℕ → Orbital;  o : Orbitals 18 φ
  --> ⊢ … = enn + 2 * ∑ i, form₁ (fun x => -VN x) (φ ↑i) (φ ↑i) + ∑ i, ∑ j, (2 * CC (φ ↑i * φ ↑i) (φ ↑j * φ ↑j) - CC (φ ↑i * φ ↑j) (φ ↑i * φ ↑j))
  have a (a b c d:ℝ) : ((a+a)*(b+b)-c-c)*d=2*((2*a*b-c)*d) := by ring
  have c (a b:ℝ) : (a+a)*b=2*(a*b) := by ring
  have d (f g:Space→ℝ) : (∫ x,∫ y,f x*g y/‖x-y‖)=CC f g := rfl
  have f (i j) : CC (φ i*φ j) (φ j*φ i)=selfRepulsion (φ i*φ j)*2 := by rw [mul_comm (φ j)]; /-> ⊢ CC (φ i * φ j) (φ i * φ j) = selfRepulsion (φ i * φ j) * 2 -/ simp [CC,selfRepulsion]
  have g (i j) : selfRepulsion (φ i*φ j)*2=CC (φ i*φ j) (φ i*φ j) := by simp [CC,selfRepulsion]
  simp only [a,d,VN_eq,enn_eq,f] at this
  simp only [c,g,←mul_sum] at this
  simp only [EE,sum_range,sum_sub_distrib,←mul_sum] at this ⊢
  --> ⊢ enn + 2 * ∑ i, ∑ i_1, (∑ i_2, U ↑i_2 ↑i * U ↑i_2 ↑i_1) * form₁ (fun x => -VN x) (b ↑i) (b ↑i_1) + ∑ i, ∑ i_1, ∑ i_2, ∑ i_3, ((2 * ∑ i_4, U ↑i_4 ↑i * U ↑i_4 ↑i_1) * ∑ i, U ↑i ↑i_2 * U ↑i ↑i_3 - (∑ i_4, U ↑i_4 ↑i * U ↑i_4 ↑i_3) * ∑ i, U ↑i ↑i_1 * U ↑i ↑i_2) * CC (b ↑i * b ↑i_1) (b ↑i_2 * b ↑i_3) = … + (2 * ∑ i, ∑ i_1, CC (φ ↑i * φ ↑i) (φ ↑i_1 * φ ↑i_1) - ∑ x, ∑ x_1, CC (φ ↑x * φ ↑x_1) (φ ↑x * φ ↑x_1))
  linarith
lemma CC_lim {F G:ℕ→Space→ℝ} {f g} (a:Converges F f) (b:Converges G g) (hf:Rapid f) (hg:Rapid g) : Tendsto (fun n=>CC (F n) (G n)) atTop (𝓝 (CC f g)) := …  -- left out, as it's proved elsewhere
lemma tri (f:ℕ→ℕ→ℝ) (n) : ∑ p∈range n,∑ q∈range n,f p q=∑ p∈range n,∑ q∈range (p+1),mul2 p q*(f p q+f q p) := by
  induction n with
  --> ⊢ ∑ p ∈ range 0, ∑ q ∈ range 0, f p q = ∑ p ∈ range 0, ∑ q ∈ range (p + 1), mul2 p q * (f p q + f q p)
  | zero => simp
  | succ n ih =>
    --> ih : ∑ p ∈ range n, ∑ q ∈ range n, f p q = ∑ p ∈ range n, ∑ q ∈ range (p + 1), mul2 p q * (f p q + f q p)
    --> ⊢ ∑ p ∈ range (n + 1), ∑ q ∈ range (n + 1), f p q = ∑ p ∈ range (n + 1), …
    conv_rhs => rw [sum_range_succ,←ih,sum_range_succ]
    --> ⊢ … = ∑ p ∈ range n, ∑ q ∈ range n, f p q + (∑ x ∈ range n, mul2 n x * (f n x + f x n) + mul2 n n * (f n n + f n n))
    have : ∑ q∈range n,mul2 n q*(f n q+f q n)=∑ q∈range n,(f n q+f q n) := sum_congr rfl fun q h=>by simp [mul2,(mem_range.1 h).ne]
    rw [this]; simp [sum_range_succ,sum_add_distrib,mul2]; /-> ⊢ ∑ x ∈ range n, ∑ q ∈ range n, f x q + ∑ q ∈ range n, f n q + (∑ x ∈ range n, f x n + f n n) = ∑ x ∈ range n, ∑ q ∈ range n, f x q + (∑ q ∈ range n, f n q + ∑ x ∈ range n, f x n + 2⁻¹ * (f n n + f n n)) -/ ring
lemma EE_val (ha:∀ p<un,0<ua p) : EE ub uP=upv := by
  have m (p) (hp:p<un) (q) (hq:q<un) (x) : ub p x*ub q x=uK p q*gau (ua p+ua q) !₂[cx p q,cy p q,cz p q] x := by
    have := add_pos (ha p hp) (ha q hq)
    --> this : 0 < ua p + ua q
    simp [ub,gau,uK,←exp_add,nsq,sqd,ud,uX,cx,cy,cz]; field_simp; ring
  have e (p) (hp:p<un) (q) (hq:q<un) (r) (hr:r<un) (s) (hs:s<un) : CC (ub p*ub q) (ub r*ub s)=uE p q r s := by
    have := gau_rep (add_pos (ha p hp) (ha q hq)) (add_pos (ha r hr) (ha s hs)) !₂[cx p q,cy p q,cz p q] !₂[cx r s,cy r s,cz r s]
    --> this : CC (gau (ua p + ua q) !₂[cx p q, cy p q, cz p q]) (gau (ua r + ua s) !₂[cx r s, cy r s, cz r s]) = rep (ua p + ua q) (ua r + ua s) (‖!₂[cx p q, cy p q, cz p q] - !₂[cx r s, cy r s, cz r s]‖ ^ 2)
    simp only [CC,Pi.mul_apply,m p hp q hq,m r hr s hs] at this ⊢
    --> this : ∫ (x : Space) (y : Space), gau (ua p + ua q) !₂[cx p q, cy p q, cz p q] x * gau (ua r + ua s) !₂[cx r s, cy r s, cz r s] y / ‖x - y‖ = …
    --> ⊢ ∫ (x : Space) (y : Space), uK p q * gau (ua p + ua q) !₂[cx p q, cy p q, cz p q] x * (uK r s * gau (ua r + ua s) !₂[cx r s, cy r s, cz r s] y) / ‖x - y‖ = uE p q r s
    simp only [mul_mul_mul_comm (uK p q) _ (uK r s),mul_div_assoc (uK p q*uK r s),integral_const_mul,this,nsq]; /-> ⊢ uK p q * uK r s * rep (ua p + ua q) (ua r + ua s) (sqd ((!₂[cx p q, cy p q, cz p q] - !₂[cx r s, cy r s, cz r s]).ofLp 0) ((!₂[cx p q, cy p q, cz p q] - !₂[cx r s, cy r s, cz r s]).ofLp 1) ((!₂[cx p q, cy p q, cz p q] - !₂[cx r s, cy r s, cz r s]).ofLp 2)) = uE p q r s -/ rfl
  unfold EE upv; congr 1
  --> ⊢ enn + 2 * ∑ p ∈ range un, ∑ q ∈ range un, uP p q * form₁ (fun x => -VN x) (ub p) (ub q) = enn + 2 * ∑ p ∈ range un, ∑ q ∈ range un, uP p q * uH p q
  · congr 2; refine sum_congr rfl fun p hp=>sum_congr rfl fun q hq=>?_
    --> p : ℕ;  hp : p ∈ range un;  q : ℕ;  hq : q ∈ range un
    --> ⊢ uP p q * form₁ (fun x => -VN x) (ub p) (ub q) = uP p q * uH p q
    rw [mem_range] at hp hq
    --> hp : p < un;  hq : q < un
    have a:=ha p hp; have b:=ha q hq; have c:=add_pos a b
    --> a : 0 < ua p;  b : 0 < ua q;  c : 0 < ua p + ua q
    have tp:Trial (ub p):=gau_trial a _
    have tq:Trial (ub q):=gau_trial b _
    congr 1
    --> ⊢ form₁ (fun x => -VN x) (ub p) (ub q) = uH p q
    rw [form₁_eq (by fun_prop) tp tq,uH,sub_eq_add_neg]; congr 1
    · have g (p) : ub p=gto (ua p) (uX p) 0 := by ext x; /-> x : Space  ⊢ ub p x = gto (ua p) (uX p) 0 x -/ simp [ub,gau,gto]
      simp only [g,gto_slopes c,Fin.sum_univ_three,Fin.prod_univ_three]; simp [uX]; ring
    --> ⊢ ∫ (x : Space), -VN x * (ub p x * ub q x) = -∑ i ∈ range 12, nZ i * (uK p q * (2 * π / (ua p + ua q) * soft (ua p + ua q) (sqd (cx p q - nx i) (cy p q - ny i) (cz p q - nz i))))
    · simp only [neg_mul,integral_neg,VN,sum_mul]
      --> ⊢ -∫ (a : Space), ∑ i ∈ range 12, nZ i * (1 / ‖a - nP i‖) * (ub p a * ub q a) = …
      rw [integral_finsetSum _ (by intros;fun_prop)]; congr 1; refine sum_congr rfl fun i _=>?_
      --> i : ℕ;  x✝ : i ∈ range 12  ⊢ ∫ (a : Space), … = …
      simp only [m p hp q hq,mul_assoc (nZ i),mul_left_comm (1/_) (uK p q),integral_const_mul,gau_h,hermiteGauss_coulomb c,hc0,nsq]; /-> ⊢ nZ i * (uK p q * (2 * π / (ua p + ua q) * soft (ua p + ua q) (sqd ((!₂[cx p q, cy p q, cz p q] - nP i).ofLp 0) ((!₂[cx p q, cy p q, cz p q] - nP i).ofLp 1) ((!₂[cx p q, cy p q, cz p q] - nP i).ofLp 2)))) = … -/ rfl
  --> ⊢ ∑ p ∈ range un, ∑ q ∈ range un, ∑ r ∈ range un, ∑ s ∈ range un, (2 * uP p q * uP r s - uP p s * uP q r) * CC (ub p * ub q) (ub r * ub s) = ∑ p ∈ range un, ∑ q ∈ range (p + 1), mul2 p q * ∑ r ∈ range un, ∑ s ∈ range (r + 1), mul2 r s * ((8 * uP p q * uP r s - 2 * uP p s * uP q r - 2 * uP p r * uP q s) * uE p q r s)
  · rw [tri]; refine sum_congr rfl fun p hp=>sum_congr rfl fun q hq=>?_
    --> p : ℕ;  hp : p ∈ range un;  q : ℕ;  hq : q ∈ range (p + 1)
    --> ⊢ mul2 p q * (… + ∑ r ∈ range un, ∑ s ∈ range un, (2 * uP q p * uP r s - uP q s * uP p r) * CC (ub q * ub p) (ub r * ub s)) = …
    congr 1; simp only [←sum_add_distrib]; rw [tri]
    --> ⊢ ∑ p_1 ∈ range un, ∑ q_1 ∈ range (p_1 + 1), mul2 p_1 q_1 * ((2 * uP p q * uP p_1 q_1 - uP p q_1 * uP q p_1) * CC (ub p * ub q) (ub p_1 * ub q_1) + (2 * uP q p * uP p_1 q_1 - uP q q_1 * uP p p_1) * CC (ub q * ub p) (ub p_1 * ub q_1) + ((2 * uP p q * uP q_1 p_1 - uP p p_1 * uP q q_1) * CC (ub p * ub q) (ub q_1 * ub p_1) + (2 * uP q p * uP q_1 p_1 - uP q p_1 * uP p q_1) * CC (ub q * ub p) (ub q_1 * ub p_1))) = …
    refine sum_congr rfl fun r hr=>sum_congr rfl fun s hs=>?_
    --> r : ℕ;  hr : r ∈ range un;  s : ℕ;  hs : s ∈ range (r + 1)
    --> ⊢ mul2 r s * ((2 * uP p q * uP r s - uP p s * uP q r) * CC (ub p * ub q) (ub r * ub s) + (2 * uP q p * uP r s - uP q s * uP p r) * CC (ub q * ub p) (ub r * ub s) + ((2 * uP p q * uP s r - uP p r * uP q s) * CC (ub p * ub q) (ub s * ub r) + (2 * uP q p * uP s r - uP q r * uP p s) * CC (ub q * ub p) (ub s * ub r))) = …
    rw [mem_range] at *
    --> hp : p < un;  hq : q < p + 1;  hr : r < un;  hs : s < r + 1
    have y (p q) : uP p q=uP q p := by simp only [uP,mul_comm]
    rw [mul_comm (ub q),mul_comm (ub s),e p hp q (by omega) r hr s (by omega),y q p,y s r]; /-> ⊢ mul2 r s * (… * uE p q r s + (2 * uP p q * uP r s - uP q s * uP p r) * uE p q r s + ((2 * uP p q * uP r s - uP p r * uP q s) * uE p q r s + (2 * uP p q * uP r s - uP q r * uP p s) * uE p q r s)) = … -/ ring
lemma upper (h:U.Facts) (c:ℝ) (H:∀ φ:Fin 18→Space→ℝ,AreOrbitals φ → c ≤ hartreeFock nuclei φ φ) : c ≤ upv := by
  obtain ⟨ha,hp⟩ := h.1
  --> ha : ∀ p < un, 0 < ua p;  hp : ∀ i < 18, 0 < uW i i
  have t (p) (h:p<un) : Trial (ub p) := gau_trial (ha p h) _
  choose! F hF using fun p h=>(t p h).exists_approximates
  --> F : ℕ → ℕ → Space → ℝ;  hF : ∀ p < un, Approximates (F p) (ub p)
  let S (n p q) := ∫ x,F p n x*F q n x
  have ts {m} {f:ℕ→ℕ→ℝ} {g:ℕ→ℝ} (h:∀ i < m,Tendsto (f i) atTop (𝓝 (g i))) := tendsto_finset_sum (range m) fun i hi=>h i (mem_range.1 hi)
  --> ts : ∀ {m : ℕ} {f : ℕ → ℕ → ℝ} {g : ℕ → ℝ}, (∀ i < m, Tendsto (f i) atTop (𝓝 (g i))) → Tendsto (fun b => ∑ c ∈ range m, f c b) atTop (𝓝 (∑ c ∈ range m, g c))
  have s (p) (a:p<un) (q) (b:q<un) : Tendsto (S · p q) atTop (𝓝 (uS p q)) := by
    have := ((hF p a).value.mul (hF q b).value).integral
    --> this : Tendsto (fun n => ∫ (x : Space), F p n x * F q n x) atTop (𝓝 (∫ (x : Space), ub p x * ub q x))
    simp only [ub,gau_ovl (ha p a) (ha q b),nsq] at this; /-> this : Tendsto … atTop (𝓝 (ovl (ua p) (ua q) (sqd ((uX p - uX q).ofLp 0) ((uX p - uX q).ofLp 1) ((uX p - uX q).ofLp 2)))) -/ exact this
  have w (i) : i<18 → ∀ j,Tendsto (fun n=>gsW (S n) i j) atTop (𝓝 (uW i j)) := by
    induction i using Nat.strong_induction_on with | _ i ih =>
    --> ih : ∀ m < i, m < 18 → ∀ (j : ℕ), Tendsto (fun n => gsW (S n) m j) atTop (𝓝 (uW m j))
    intro hi j
    --> hi : i < 18;  j : ℕ
    rw [uW]; conv => arg 1; ext n; rw [gsW]
    --> ⊢ Tendsto (fun n => ∑ p ∈ range un, uC j p * ∑ q ∈ range un, S n p q * uC i q - ∑ k, gsW (S n) (↑k) j * gsW (S n) (↑k) i / gsW (S n) ↑k ↑k) atTop (𝓝 (∑ p ∈ range un, uC j p * ∑ q ∈ range un, uS p q * uC i q - ∑ k ∈ range i, uW k j * uW k i / uW k k))
    refine (ts fun p a=>(ts fun q b=>(s p a q b).mul_const _).const_mul _).sub ?_
    --> ⊢ Tendsto (fun n => …) atTop (𝓝 (∑ k ∈ range i, uW k j * uW k i / uW k k))
    rw [sum_range]
    --> ⊢ Tendsto … atTop (𝓝 (∑ i_1, uW (↑i_1) j * uW (↑i_1) i / uW ↑i_1 ↑i_1))
    exact tendsto_finset_sum _ fun k _=>((ih k k.2 (by omega) _).mul (ih k k.2 (by omega) _)).div (ih k k.2 (by omega) _) (hp k (by omega)).ne'
  have u (i) : i<18 → ∀ j,Tendsto (fun n=>gsU (S n) i j) atTop (𝓝 (uU i j)) := by
    induction i using Nat.strong_induction_on with | _ i ih =>
    --> ih : ∀ m < i, m < 18 → ∀ (j : ℕ), Tendsto (fun n => gsU (S n) m j) atTop (𝓝 (uU m j))
    intro hi j
    --> hi : i < 18;  j : ℕ
    rw [uU]; conv => arg 1; ext n; rw [gsU]
    --> ⊢ Tendsto (fun n => (uC i j - ∑ k, gsW (S n) (↑k) i / √(gsW (S n) ↑k ↑k) * gsU (S n) (↑k) j) / √(gsW (S n) i i)) atTop (𝓝 ((uC i j - ∑ k ∈ range i, uW k i / √(uW k k) * uU k j) / √(uW i i)))
    refine (Tendsto.const_sub _ ?_).div (w i hi i).sqrt (sqrt_pos.2 (hp i hi)).ne'
    --> ⊢ Tendsto (fun n => …) atTop (𝓝 (∑ k ∈ range i, uW k i / √(uW k k) * uU k j))
    rw [sum_range]
    --> ⊢ Tendsto … atTop (𝓝 (∑ i_1, uW (↑i_1) i / √(uW ↑i_1 ↑i_1) * uU (↑i_1) j))
    exact tendsto_finset_sum _ fun k _=>((w k (by omega) _).div (w k (by omega) _).sqrt (sqrt_pos.2 (hp k (by omega))).ne').mul (ih k k.2 (by omega) _)
  have P (p q) := ts fun i h=>(u i h p).mul (u i h q)
  --> P : ∀ (p q : ℕ), Tendsto (fun b => ∑ c ∈ range 18, gsU (S b) c p * gsU (S b) c q) atTop (𝓝 (∑ c ∈ range 18, uU c p * uU c q))
  have L : Tendsto (fun n=>EE (F · n) fun p q=>∑ i∈range 18,gsU (S n) i p*gsU (S n) i q) atTop (𝓝 (EE ub uP)) := by
    refine (((ts fun p a=>ts fun q b=>(P p q).mul ((hF p a).tendsto_form₁ (hF q b) (by fun_prop))).const_mul 2).const_add _).add (ts fun p a=>ts fun q b=>ts fun r c=>ts fun s d=>((((P p q).const_mul 2).mul (P r s)).sub ((P p s).mul (P q r))).mul ?_)
    --> H : ∀ (φ : Fin 18 → Space → ℝ), AreOrbitals φ → c✝ ≤ hartreeFock nuclei φ φ;  p : ℕ;  a : p < un
    --> q : ℕ;  b : q < un;  r : ℕ;  c : r < un;  s : ℕ;  d : s < un
    --> ⊢ Tendsto (fun n => CC ((fun x => F x n) p * (fun x => F x n) q) ((fun x => F x n) r * (fun x => F x n) s)) atTop (𝓝 (CC (ub p * ub q) (ub r * ub s)))
    have:=t p a; have:=t q b; have:=t r c; have:=t s d
    --> this✝² : Trial (ub p);  this✝¹ : Trial (ub q);  this✝ : Trial (ub r);  this : Trial (ub s)
    exact CC_lim ((hF p a).value.mul (hF q b).value) ((hF r c).value.mul (hF s d).value) (by rw [Pi.mul_def];fun_prop) (by rw [Pi.mul_def];/-> ⊢ Rapid fun i => ub r i * ub s i -/ fun_prop)
  rw [←EE_val ha]; refine ge_of_tendsto L ?_
  --> ⊢ ∀ᶠ (c_1 : ℕ) in atTop, c ≤ EE (fun x => F x c_1) fun p q => ∑ i ∈ range 18, gsU (S c_1) i p * gsU (S c_1) i q
  filter_upwards [eventually_all.2 fun i:Fin 18=>(w i i.2 i).eventually_const_lt (hp i i.2)] with n hn
  --> n : ℕ;  hn : ∀ (i : Fin 18), 0 < gsW (S n) ↑i ↑i
  --> ⊢ c ≤ EE (fun x => F x n) fun p q => ∑ i ∈ range 18, gsU (S n) i p * gsU (S n) i q
  have b (p) (h:p<un) := ((hF p h).test n).trial
  --> b : ∀ p < un, Trial (F p n)
  have o := orbitals_of_gramSchmidt (n:=18) (U:=gsU (S n)) b (S n) uC (gsW (S n)) (by intros;rfl) (by intro j _ i _; rw [gsW,sum_range (n:=i)]) (by intro i p; rw [gsU,sum_range]) fun i h=>hn ⟨i,h⟩
  --> o : Orbitals 18 (combine un (fun p => F p n) (gsU (S n)))
  rw [EE_eq b o]
  --> ⊢ c ≤ hartreeFock nuclei (fun i => combine un (fun p => F p n) (gsU (S n)) ↑i) fun i => combine un (fun p => F p n) (gsU (S n)) ↑i
  refine H _ ⟨fun i=>?_,fun i j=>by simpa only [Fin.val_inj] using o.overlap i i.2 j j.2⟩
  --> i : Fin 18  ⊢ ContDiff ℝ (↑⊤) (… i) ∧ HasCompactSupport ((fun i => …) i)
  have := (Approximates.sum (range un) (gsU (S n) i) fun p h=>hF p (mem_range.1 h)).test n
  --> this : Test fun x => ∑ a ∈ range un, gsU (S n) (↑i) a * F a n x
  exact ⟨this.1,this.2⟩
end
end

-- Module Main
def Main.Facts : Prop :=
  (((-(204.94 : ℝ)) ≤ (Numerics.«lov»)) ∧ ((Numerics.«upv») < (-(180.1273 : ℝ)))) ∧
  True
theorem Facts.R (h : _root_.Facts) : R.Facts :=
  ⟨h.1, h.2.1, trivial⟩
theorem Facts.B (h : _root_.Facts) : B.Facts :=
  ⟨h.2.2.1, h.2.2.2.1, h.2.2.2.2.1, trivial⟩
theorem Facts.O (h : _root_.Facts) : O.Facts :=
  ⟨h.2.2.2.2.2.1, h.2.2.2.2.2.2.1, trivial⟩
theorem Facts.U (h : _root_.Facts) : U.Facts :=
  ⟨h.2.2.2.2.2.2.2.1, trivial⟩
theorem Facts.Main (h : _root_.Facts) : Main.Facts :=
  ⟨h.2.2.2.2.2.2.2.2.1, trivial⟩
section
theorem main : Facts → Claim (-204.94) ∧ ¬Claim (-180.1273) := by
  intro h
  --> h : Facts
  have l := lower h.B h.R h.O
  --> l : ∀ (φ : Fin 18 → Space → ℝ), AreOrbitals φ → Numerics.lov ≤ hartreeFock nuclei φ φ
  have u := upper h.U
  --> u : ∀ (c : ℝ), (∀ (φ : Fin 18 → Space → ℝ), AreOrbitals φ → c ≤ hartreeFock nuclei φ φ) → c ≤ Numerics.upv
  obtain ⟨a,b⟩ := h.Main.1
  --> a : -204.94 ≤ Numerics.lov;  b : Numerics.upv < -180.1273
  have n : ∃ φ:Fin 18→Space→ℝ,AreOrbitals φ := by
    by_contra n
    --> n : ¬∃ φ, AreOrbitals φ  ⊢ False
    linarith [u (Numerics.upv+1) fun φ o=>(n ⟨φ,o⟩).elim]
  obtain ⟨φ,o⟩ := n
  --> φ : Fin 18 → Space → ℝ;  o : AreOrbitals φ
  refine ⟨le_csInf ⟨_,φ,o,rfl⟩ ?_,not_le.2 (lt_of_le_of_lt (u _ fun φ o=>csInf_le ⟨Numerics.lov,?_⟩ ⟨φ,o,rfl⟩) b)⟩
  --> ⊢ ∀ b ∈ {E | ∃ φ, AreOrbitals φ ∧ E = hartreeFock nuclei φ φ}, -204.94 ≤ b
  all_goals rintro _ ⟨φ,o,rfl⟩; linarith [l φ o]
end
```
